# Entropy of the hard-core gas on the cubic lattice: bounds proved in Lean

## Problem

Let N(L) be the number of subsets of an L by L by L cube of the cubic lattice that contain no two nearest neighbours. The number is the entropy per site: the limit of log N(L) / L³, with the natural logarithm.

## Result

The exact value is between 0.3622619368 and 0.3632028372. The gap is 0.26% of its size.

## The claim in Lean 4

```lean
import Mathlib

namespace Problem

noncomputable section

abbrev Site := Fin 3 → ℤ

def cube (L : ℕ) : Finset Site := Fintype.piFinset fun _ => Finset.Ico (0 : ℤ) L

def Independent (S : Finset Site) : Prop := ∀ x ∈ S, ∀ i : Fin 3, x + Pi.single i 1 ∉ S

open Classical in
def count (L : ℕ) : ℕ := ((cube L).powerset.filter Independent).card

end

end Problem

noncomputable def value : ℝ :=
  Filter.limsup (fun L : ℕ => Real.log (Problem.count L) / (L : ℝ) ^ 3) Filter.atTop

def Lower (b : ℝ) : Prop := b ≤ value

def Upper (b : ℝ) : Prop := value ≤ b
```

## Numerical facts for the lower bound

These assertions were checked in ball arithmetic. The proof assumes them, as the proposition `Facts` about exact real numbers, with their definitions in the namespace `Numerics`. A body of `...` stands for an array in the certificate.

```python
bits = 2752
def par(i: Nat) -> Nat: ...
def gp(v: Nat) -> Nat: ...
def gq(v: Nat) -> Nat: ...
def nR(v: Nat) -> Nat: ...
def val(v: Nat, r: Nat) -> Nat: ...
def nG(v: Nat) -> Nat: ...
def nD(v: Nat) -> Nat: ...
def cm(v: Nat) -> Nat: ...
def um(v: Nat) -> Nat: ...
def rot(v: Nat, r: Nat) -> Nat: ...
def rw(v: Nat, x: Nat) -> Nat: ...
def chi(v: Nat, r: Nat) -> Nat: ...
def att(v: Nat, r: Nat, k: Nat) -> Nat: ...
def slot(v: Nat, x: Nat) -> Nat: ...
def cl(v: Nat, r: Nat) -> Nat: ...
def clv(c: Nat) -> Nat: ...
def clr(c: Nat) -> Nat: ...
def ml(c: Nat) -> Nat: ...
def base(v: Nat, k: Nat) -> Nat: ...
def tv(t: Nat) -> Nat: ...
def tk(t: Nat) -> Nat: ...
def st(t: Nat) -> Nat: ...
def mul(v: Nat, k: Nat) -> Nat: ...
def sg(v: Nat, k: Nat, x: Nat) -> Nat: ...
def d0(i: Nat) -> Nat: ...
def d1(i: Nat) -> Nat: ...
def pm22(a: Nat, b: Nat) -> Nat:
 return a*b+35184372088832-4194304*(a+b)
def pm26(a: Nat, b: Nat) -> Nat:
 return a*b+9007199254740992-67108864*(a+b)
def sqr(a: Nat) -> Nat:
 return a*a
def limb(e: Nat, b: Nat) -> Nat:
 return b%1048576+4194304 if e == 0 else b//1048576+3145728
nV = par(0)
nL = par(1)
mR = par(2)
mD = par(3)
def adj(p: Nat, i: Nat, j: Nat) -> Nat:
 return 1 if j == (i+1 if p%2 == 1 else (i+1)%(p//2)) else 0
def nS(v: Nat) -> Nat:
 return gp(v)//2*(gq(v)//2)
def bit(m: Nat, i: Nat) -> Nat:
 return m//2**i%2
@table(nV,24,24)
def ed(v: Nat, i: Nat, j: Nat) -> Nat:
 return 1 if (adj(gp(v),i//(gq(v)//2),j//(gq(v)//2)) == 1 and i%(gq(v)//2) == j%(gq(v)//2)) or (i//(gq(v)//2) == j//(gq(v)//2) and adj(gq(v),i%(gq(v)//2),j%(gq(v)//2)) == 1) else 0
def bad(v: Nat, m: Nat) -> Nat:
 return sum((bit(m,i)*bit(m,j) if ed(v,i,j) == 1 else 0) for i in range(nS(v)) for j in range(nS(v)))
def idx(v: Nat, m: Nat) -> Nat:
 return sum((r if val(v,r) == m else 0) for r in range(nR(v)))
assert all(all(bad(v,m) != 0 or (idx(v,m) < nR(v) and val(v,idx(v,m)) == m) for m in range(2**nS(v))) and all(val(v,r) < 2**nS(v) and bad(v,val(v,r)) == 0 and idx(v,val(v,r)) == r for r in range(nR(v))) for v in range(nV))
@table(nV,par(4),par(4))
def cp(v: Nat, r: Nat, s: Nat) -> Nat:
 return 1 if r < nR(v) and s < nR(v) and sum(bit(val(v,r),i)*bit(val(v,s),i) for i in range(nS(v))) == 0 else 0
@table(nV-nL,par(4),par(4))
def cp2(w: Nat, r: Nat, s: Nat) -> Nat:
 return sum((cp(nL+w,r,t) if cp(nL+w,s,t) == 1 else 0) for t in range(nR(nL+w))) if r < nR(nL+w) and s < nR(nL+w) else 0
@table(nV-nL,par(4),par(4))
def cp3(w: Nat, r: Nat, s: Nat) -> Nat:
 return sum((cp2(w,r,t) if cp(nL+w,s,t) == 1 else 0) for t in range(nR(nL+w))) if r < nR(nL+w) and s < nR(nL+w) and cm(nL+w) > 3 else 0
@table(nV-nL,par(4),par(4))
def cp5(w: Nat, r: Nat, s: Nat) -> Nat:
 return sum(cp3(w,r,t)*cp2(w,s,t) for t in range(nR(nL+w))) if r < nR(nL+w) and s < nR(nL+w) and cm(nL+w) > 5 else 0
def cpn(w: Nat, n: Nat, r: Nat, s: Nat) -> Nat:
 return cp(nL+w,r,s) if n == 1 else cp2(w,r,s) if n == 2 else cp3(w,r,s) if n == 3 else cp5(w,r,s)
def Tr(w: Nat, n: Nat, m: Nat) -> Real:
 return sum(real(cpn(w,n,r,s))*cpn(w,m,r,s) for r in range(nR(nL+w)) for s in range(nR(nL+w)))
@table(nL,17,mD)
def sh(v: Nat, g: Nat, x: Nat) -> Nat:
 return x//nG(v)*nG(v)+(x+g)%nG(v)
@table(nL,mD)
def orb(v: Nat, x: Nat) -> Nat:
 return x//nG(v)
@table(nL,mD)
def ph(v: Nat, x: Nat) -> Nat:
 return (nG(v)-x%nG(v))%nG(v)
@table(par(5),mR,mR+1)
def cnt(c: Nat, s: Nat, t: Nat) -> Nat:
 return 0 if t == 0 else cnt(c,s,t-1)+cp(clv(c),clr(c),t-1)*cp(clv(c),s,t-1)
@table(par(5),mR)
def ln(c: Nat, s: Nat) -> Nat:
 return cnt(c,s,mR)
@table(par(5),mR,mR)
def nth(c: Nat, s: Nat, k: Nat) -> Nat:
 return sum((1 if cnt(c,s,t+1) <= k else 0) for t in range(mR)) if k < ln(c,s) else 0
@table(par(5),mR)
def pre(c: Nat, s: Nat) -> Nat:
 return sum(cp(clv(c),clr(c),t)*chi(clv(c),t) for t in range(s))
def msk(v: Nat, k: Nat, r: Nat, s: Nat) -> Nat:
 return (1 if r == s else 0) if k == 1 or k == 2 else cp(v,r,s)
def tx(t: Nat) -> Nat:
 return (t-base(tv(t),tk(t)))*nG(tv(t))
def pos(t: Nat, y: Nat) -> Nat:
 return st(t)+slot(tv(t),y)+(0 if tk(t) == 1 or tk(t) == 2 else pre(cl(tv(t),rw(tv(t),tx(t))),rw(tv(t),y)))
def raw(t: Nat, y: Nat) -> Nat:
 z = d0(pos(t,y))+256*d1(pos(t,y))
 w = (z+1)//2*mul(tv(t),tk(t))
 return 4194304+w if z%2 == 0 else 4194304-w
def flip(v: Nat, k: Nat, x: Nat, y: Nat) -> Nat:
 z = raw(base(v,k)+orb(v,y),sh(v,ph(v,y),x))
 return 8388608-z if k == 4 and sg(v,k,y) == 2 else z
@table(par(6),mD)
def mt(t: Nat, y: Nat) -> Nat:
 return 4194304 if y >= nD(tv(t)) or sg(tv(t),tk(t),tx(t)) == 1 or msk(tv(t),tk(t),rw(tv(t),tx(t)),rw(tv(t),y)) == 0 else raw(t,y) if pos(t,y) < st(t+1) else flip(tv(t),tk(t),tx(t),y)
def mf(v: Nat, k: Nat, x: Nat, y: Nat) -> Nat:
 return mt(base(v,k)+orb(v,x),sh(v,ph(v,x),y))
assert all(0 < nG(v) and nG(v) <= 16 and nR(v) <= 1000 and 0 < um(v) and cm(v) <= 64 and gq(v) == 3 and v < nV for v in range(nL))
assert all(sh(v,1,x) < nD(v) and rw(v,x) < nR(v) and sh(v,0,x) == x and sh(v,nG(v),x) == x and all(sh(v,g+1,x) == sh(v,1,sh(v,g,x)) for g in range(nG(v))) and orb(v,sh(v,1,x)) == orb(v,x) and (ph(v,sh(v,1,x))+1)%nG(v) == ph(v,x) and rw(v,sh(v,1,x)) == rot(v,rw(v,x)) and ph(v,sh(v,ph(v,x),x)) == 0 and sum((1 if sh(v,ph(v,y),y) == x else 0) for y in range(nD(v))) == (nG(v) if ph(v,x) == 0 else 0) and slot(v,x) < chi(v,rw(v,x)) and att(v,rw(v,x),slot(v,x)) == x and (ph(v,x) != 0 or clr(cl(v,rw(v,x))) == rw(v,x)) for v in range(nL) for x in range(nD(v)))
assert all(rot(v,r) < nR(v) and chi(v,r) <= cm(v) and all(att(v,r,k) < nD(v) and rw(v,att(v,r,k)) == r and slot(v,att(v,r,k)) == k for k in range(chi(v,r))) and all((rot(v,r) != rot(v,s) or r == s) and cp(v,rot(v,r),rot(v,s)) == cp(v,r,s) for s in range(nR(v))) for v in range(nL) for r in range(nR(v)))
assert all(clr(cl(v,r)) != r or (ln(cl(v,r),s) <= nR(v) and all(cp(v,r,t)*cp(v,s,t) == 0 or (cnt(cl(v,r),s,t) < ln(cl(v,r),s) and nth(cl(v,r),s,cnt(cl(v,r),s,t)) == t) for t in range(nR(v))) and all(nth(cl(v,r),s,k) < nR(v) and cp(v,r,nth(cl(v,r),s,k))*cp(v,s,nth(cl(v,r),s,k)) != 0 and cnt(cl(v,r),s,nth(cl(v,r),s,k)) == k for k in range(ln(cl(v,r),s)))) for v in range(nL) for r in range(nR(v)) for s in range(nR(v)))
def sm(v: Nat, k: Nat, x: Nat, y: Nat) -> Nat:
 return mf(v,k,x,y) if sg(v,k,x) == 2 else 4194304 if sg(v,k,x) == 1 else 8388608-mf(v,k,x,y)
assert all(sg(v,k,x) <= 2 and sg(v,k,sh(v,1,x)) == (sg(v,k,x) if k%2 == 1 or k == 0 else 2-sg(v,k,x)) and (ph(v,x) != 0 or (tv(base(v,k)+orb(v,x)) == v and tk(base(v,k)+orb(v,x)) == k and tx(base(v,k)+orb(v,x)) == x and all(mf(v,k,x,y) <= 8388608 and (msk(v,k,rw(v,x),rw(v,y)) != 0 or mf(v,k,x,y) == 4194304) and (k != 0 or mf(v,k,x,y) == mf(v,k,y,x)) and (k != 3 or sm(v,k,x,y) == sm(v,k,y,x)) and (k != 4 or sm(v,k,x,y)+sm(v,k,y,x) == 8388608) for y in range(nD(v))))) for v in range(nL) for k in range(7) for x in range(nD(v)))
def bd(v: Nat, t: Nat, y: Nat, s: Nat) -> Nat:
 u = base(v,0)+orb(v,y)
 g = ph(v,y)
 return sum(pm22(mt(t,att(v,s,q)),mt(u,sh(v,g,att(v,s,q)))) for q in range(chi(v,s)))+(64-chi(v,s))*17592186044416
def bb(v: Nat, k: Nat, t: Nat, r: Nat, y: Nat) -> Nat:
 c = cl(v,r)
 s = rw(v,y)
 return 1099511627776+bd(v,t,y,r)-1125899906842624 if k == 1 or k == 2 else 1099511627776+sum(bd(v,t,y,nth(c,s,p)) for p in range(ln(c,s)))-ln(c,s)*1125899906842624
@table(par(6),mD)
def bt(t: Nat, y: Nat) -> Nat:
 return bb(tv(t),tk(t),t,rw(tv(t),tx(t)),y) if y < nD(tv(t)) and tk(t) != 0 and sg(tv(t),tk(t),tx(t)) != 1 else 1099511627776
def bf(v: Nat, k: Nat, x: Nat, y: Nat) -> Nat:
 return bt(base(v,k)+orb(v,x),sh(v,ph(v,x),y))
assert all(ph(v,x) != 0 or (all(0 < bf(v,k,x,y) and bf(v,k,x,y) <= 2199023255552 for k in range(7) for y in range(nD(v))) and all(bd(v,base(v,0)+orb(v,x),x,s) <= 1125899906842624+um(v)*67108864 for s in range(nR(v)))) for v in range(nL) for x in range(nD(v)))
def hm(a: Nat, b: Nat) -> Nat:
 return (a//1048576*b+a%1048576*b//1048576+2305843009213693952+1-1048576*(a+b))//16384
def yy(v: Nat, k: Nat, x: Nat, y: Nat, s: Nat) -> Nat:
 t = base(v,k)+orb(v,x)
 u = base(v,k)+orb(v,y)
 g = ph(v,y)
 return sum(hm(bt(t,att(v,s,q)),bt(u,sh(v,g,att(v,s,q)))) for q in range(chi(v,s)))+(64-chi(v,s))*70368744177664
def mag(up: Nat, z: Nat, n: Nat) -> Nat:
 return (z-n*4503599627370496)+(n*4503599627370496-z)+n*64 if up == 1 else (z-n*4503599627370496)+(n*4503599627370496-z)-n*64
def P2(v: Nat, k: Nat, x: Nat, y: Nat) -> Real:
 c = cl(v,rw(v,x))
 n = ln(c,rw(v,y))
 m = 1 if k == 1 or k == 2 else nR(v)
 @table(2,m)
 def yt(e: Nat, p: Nat) -> Nat:
  return 4503599627370496 if e == 0 else yy(v,k,x,y,p)
 def ws(s: Nat) -> Nat:
  return mag(1 if sg(v,k,x) == sg(v,k,y) else 0,yy(v,k,x,y,s) if k == 1 or k == 2 else sum(yt(cp(v,s,q),q) for q in range(nR(v))),m)
 @table(n)
 def w(p: Nat) -> Nat:
  return ws(nth(c,rw(v,y),p))
 return real(sum(sqr(w(p)//134217728) for p in range(n)))*18014398509481984+real(sum(w(p)//134217728*(w(p)%134217728) for p in range(n)))*268435456+sum(sqr(w(p)%134217728) for p in range(n)) if sum(w(p)//18014398509481984 for p in range(n)) == 0 else sum(real(w(p))**2 for p in range(n))
def Wb(v: Nat, k: Nat, x: Nat, y: Nat, e: Nat) -> Real:
 t = base(v,k)+orb(v,x)
 u = base(v,k)+orb(v,y)
 g = ph(v,y)
 return real(sum((17592186044416 if mt(t,i) == 4194304 else pm22(mt(t,i),limb(e,bt(u,sh(v,g,i))))) for i in range(nD(v))))-nD(v)*17592186044416
def P1(v: Nat, k: Nat, x: Nat, y: Nat) -> Real:
 return 0 if cp(v,rw(v,x),rw(v,y)) == 0 else (Wb(v,k,x,y,1)*1048576+Wb(v,k,x,y,0))**2
def Ww(v: Nat, k: Nat, x: Nat, y: Nat) -> Real:
 return real(sum(pm22(mf(v,k,x,i),mf(v,k,y,i)) for i in range(nD(v))))-nD(v)*17592186044416
@table(nL,7,mD)
def Sg(v: Nat, k: Nat, x: Nat) -> Real:
 return real(sg(v,k,x))-1
def Pp(v: Nat, k: Nat, j: Nat, x: Nat, y: Nat) -> Real:
 return ((Ww(v,k,x,y) if x == y else 0) if j == 0 else (real(bf(v,k,x,y))-1099511627776)*(real(bf(v,k,y,x))-1099511627776)) if k == 3 or k == 4 else (Ww(v,k,x,y)**2 if rw(v,x) == rw(v,y) else 0) if j == 0 else P1(v,k,x,y) if j == 1 else P2(v,k,x,y)*295147905179352825856
@table(mD,nL,7,3)
def Mx(x: Nat, v: Nat, k: Nat, j: Nat) -> Real:
 return sum((0 if sg(v,k,y) == 1 else Sg(v,k,y)*Pp(v,k,j,x,y)) for y in range(nD(v))) if x < nD(v) and k != 0 and ph(v,x) == 0 and sg(v,k,x) != 1 else 0
@table(nL)
def Un(v: Nat) -> Real:
 return real(um(v))*67108864
@table(nL,7,3)
def Mu(v: Nat, k: Nat, j: Nat) -> Real:
 return nG(v)*sum(Sg(v,k,x)*Mx(x,v,k,j) for x in range(nD(v)))
def ur(v: Nat, x: Nat, y: Nat, s: Nat) -> Nat:
 t = base(v,0)+orb(v,x)
 h = ph(v,x)
 u = base(v,0)+orb(v,y)
 g = ph(v,y)
 return (sum(pm22(mt(t,sh(v,h,att(v,s,q))),mt(u,sh(v,g,att(v,s,q)))) for q in range(chi(v,s)))+um(v)*67108864-chi(v,s)*17592186044416)//um(v)
@table(nL,16,mR,64)
def ss(v: Nat, g: Nat, s: Nat, k: Nat) -> Nat:
 return slot(v,sh(v,g,att(v,s,k)))
def T4r(v: Nat, r: Nat) -> Real:
 c = cl(v,r)
 @table(chi(v,r),nD(v),ml(c))
 def u(q: Nat, i: Nat, p: Nat) -> Nat:
  return ur(v,att(v,r,q),i,nth(c,rw(v,i),p)) if p < ln(c,rw(v,i)) else 0
 @table(chi(v,r),nD(v))
 def us(q: Nat, i: Nat) -> Nat:
  return sum(u(q,i,p) for p in range(ln(c,rw(v,i))))
 def One(q: Nat, l: Nat) -> Real:
  def qq(i: Nat, j: Nat) -> Nat:
   n = ln(c,rw(v,i))
   return (sum(u(q,i,p)*u(l,j,p) for p in range(n))+(n+nR(v))*4503599627370496-67108864*(us(q,i)+us(l,j)))//(nR(v)*67108864)
  @table(nD(v),cm(v))
  def qt(i: Nat, k: Nat) -> Nat:
   return qq(i,att(v,rw(v,i),k)) if k < chi(v,rw(v,i)) else 0
  def ac(g: Nat, h: Nat, s: Nat, i: Nat) -> Nat:
   j = sh(v,g,i)
   e = slot(v,j)
   return sum(pm26(qt(i,k),qt(j,ss(v,g,s,k))) for k in range(chi(v,s))) if h == 0 else sum(pm26(qt(i,k),qt(sh(v,g,att(v,s,k)),e)) for k in range(chi(v,s)))
  return sum(sum(real(sum(ac(g//2,g%2,s,att(v,s,k)) for k in range(chi(v,s)))) for s in range(nR(v)))*(real(2)**96)**g for g in range(nG(v)*2))
 @table(chi(v,r),chi(v,r))
 def Ot(q: Nat, l: Nat) -> Real:
  return One(q,l) if ph(v,att(v,r,q)) == 0 else 0
 return sum(Ot(q,l) for q in range(chi(v,r)) for l in range(chi(v,r)))
@table(nL,mR)
def T4(v: Nat, r: Nat) -> Real:
 return T4(v,r-1) if r > 1000 else T4r(v,r) if r < nR(v) and clr(cl(v,r)) == r else 0
def tc(v: Nat, g: Nat, e: Nat) -> Nat: ...
def fh(f: Nat, i: Nat) -> Nat: ...
def rf(f: Nat, j: Nat) -> Nat: ...
def ex(f: Nat, j: Nat) -> Nat: ...
def nt(f: Nat) -> Nat: ...
def Bn(f: Nat) -> Real: ...
def Yn(f: Nat, j: Nat) -> Real: ...
def Lv(f: Nat, j: Nat) -> Real: ...
def Sc(v: Nat, j: Nat) -> Real: ...
def fi(i: Nat) -> Nat: ...
def Tg(v: Nat, g: Nat) -> Real:
 return real(tc(v,g,0)%281474976710656)+real(tc(v,g,1)%281474976710656)*281474976710656
assert all(sum(T4(v,r) for r in range(nR(v))) == sum(Tg(v,g)*(real(2)**96)**g for g in range(nG(v)*2)) and sum(chi(v,r)*chi(v,r) for r in range(nR(v))) < 524288 for v in range(nL))
@table(nL)
def Nn(v: Nat) -> Real:
 return sum(chi(v,r)*chi(v,r) for r in range(nR(v)))
def Qu(v: Nat) -> Real:
 return real(nR(v))*67108864*um(v)*um(v)
@table(nL,32)
def Ts(v: Nat, s: Nat) -> Real:
 return 1.002*sum(cos(pi*(2*real(s//2*(g//2))/nG(v)+s%2*(g%2)))/(nG(v)*2)*(Qu(v)**2*(nG(v)*Tg(v,g)-Nn(v)**2*4503599627370496)) for g in range(nG(v)*2))+501*(Nn(v)*(5*Qu(v)))**2
nF = fi(0)
def Fs(f: Nat) -> Real:
 return 1.4366**(fh(f,2)//2*(fh(f,3)//2)) if fh(f,1) == 0 else Sc(fh(f,2),fh(f,3))
@table(nF)
def Bd(f: Nat) -> Real:
 return Bn(f)*Fs(f)**max(1,fh(f,4)//2)
def Rb(f: Nat, j: Nat) -> Real:
 return Bd(rf(f,j))
def Sn(s: Nat) -> Real:
 return -1 if s == 0 else 1
@table(nF)
def Fu(f: Nat) -> Real:
 return 1 if fh(f,0) == 1 else 1.4366**((gp(fh(f,2)) if fh(f,0) == 5 else fh(f,3))//2*(fh(f,4)//2)) if fh(f,0) == 5 or fh(f,0) == 6 else Fs(f)**(ex(f,0) if fh(f,0) == 2 else 1)
@table(nF,3)
def Ll(f: Nat, j: Nat) -> Real:
 return 0 if j == 2 else Lv(f,j)*Fu(f)
@table(nF,fi(1))
def Yc(f: Nat, j: Nat) -> Real:
 return (-Sn(fh(f,5)) if fh(f,0) == 2 else 0) if j == 0 else Yn(f,j)*Fu(f)/Fs(f)**ex(f,j)
def okg(g: Nat, t: Nat, p: Nat, q: Nat, r: Nat, s: Nat) -> Nat:
 a = fh(g,2)
 b = fh(g,3)
 c = fh(g,4)
 return 1 if fh(g,1) == t and fh(g,5) == s and ((a == p and b == q and c == r) or (t == 0 and 2 < c and 2 < r and ((a == p and b == r and c == q) or (a == q and b == p and c == r) or (a == q and b == r and c == p) or (a == r and b == p and c == q) or (a == r and b == q and c == p)))) else 0
def ok(f: Nat, j: Nat, t: Nat, p: Nat, q: Nat, r: Nat, s: Nat) -> Nat:
 return okg(rf(f,j),t,p,q,r,s) if rf(f,j) < f else 0
def me(f: Nat, j: Nat, r: Nat, s: Nat) -> Nat:
 return ok(f,j,fh(f,1),fh(f,2),fh(f,3),r,s)
def box(f: Nat, t: Nat, p: Nat, q: Nat) -> Nat:
 return 1 if all(ok(f,j,t,p,q,j//2,j%2) == 1 and Rb(f,j) <= Ll(f,0) for j in range(6)) else 0
def tb(f: Nat) -> Nat:
 return 1 if me(f,0,0,0) == 1 and 0 <= Ll(f,0) and Ll(f,0) <= -Rb(f,0) and 0 <= Ll(f,1) and (Ll(f,1) == 0 or (me(f,1,1,1) == 1 and Ll(f,1) <= -Rb(f,1))) else 0
def Tn(Y: Real, c: Nat, A: Real, B: Real) -> Real:
 return min(Y*B**c,Y*(A**c+c*A**(c-1)*(B-A)))
def low(n: Nat, f: Nat, e: Nat, s: Nat, L: Real, A: Real, B: Real) -> Nat:
 return 0 if n == 0 else 1 if L <= sum(Yc(f,j)*Sn(s)**(ex(f,j)-e)*A**(ex(f,j)-e) for j in range(nt(f)+1)) and L <= sum(Tn(Yc(f,j)*Sn(s)**(ex(f,j)-e),ex(f,j)-e,A,B) for j in range(nt(f)+1)) else 1 if low(n-1,f,e,s,L,A,(A+B)/2) == 1 and low(n-1,f,e,s,L,(A+B)/2,B) == 1 else 0
def pol(f: Nat, e: Nat, L: Real, A: Real, B: Real) -> Nat:
 return 1 if (B < 0 or low(30,f,e,1,L,max(-A,0),B) == 1) and (A < 0 or low(30,f,e,0,L,max(-B,0),A) == 1) else 0
def Hi(f: Nat, c: Nat) -> Real:
 return min(Rb(f,2*c+1),-Bd(f)) if fh(f,4)+fh(f,5) == 0 else Rb(f,2*c+1)
def lp(f: Nat) -> Nat:
 return 1 if all(me(f,j,j//2,j%2) == 1 for j in range(6)) and all(1 < ex(f,j+1) and me(f,j+6,2*ex(f,j+1),0 if Yc(f,j+1) < 0 else 1) == 1 for j in range(nt(f))) and ex(f,1)%2 == 0 and all(ex(f,1) <= ex(f,j) for j in range(nt(f)+1)) and all(pol(f,ex(f,1) if c == 2 else 0,Ll(f,c),Rb(f,2*c),Hi(f,c)) == 1 for c in range(3)) else 0
def Sl(f: Nat) -> Real:
 return sum(abs(Yc(f,j+1))*Rb(f,j+6) for j in range(nt(f)))-Ll(f,0)-Ll(f,1)
def Uv(f: Nat, j: Nat) -> Real:
 return Rb(f,j) if fh(f,1) == 0 else (Sn(fh(f,4))*(-1 if 2*fh(f,3)+1+fh(f,4) == 4 else 1) if j == 1 else 1)*Mu(fh(f,2),2*fh(f,3)+1+fh(f,4),j)
def vc(f: Nat, n: Nat) -> Nat:
 return 1 if fh(f,4) < 2 and (ex(f,0) < nL and gp(ex(f,0)) == fh(f,2) and fh(f,3)%2 == 0 and 2 < fh(f,3) and all(ok(f,j,1,ex(f,0),j,fh(f,3),fh(f,4) if j == 1 else 1) == 1 for j in range(n)) if fh(f,1) == 0 else fh(f,2) < nL and fh(f,3) < 3 and (n == 2 or fh(f,3) != 1)) else 0
assert all((fh(f,0) == 0 and fh(f,4) < 3 and 0 < ex(f,0) and me(f,0,2*(2*ex(f,0)),1) == 1 and 0 <= Bd(f) and Rb(f,0) <= Bd(f)**(2*ex(f,0))) or (fh(f,0) == 1 and fh(f,4) < 3 and lp(f) == 1 and pol(f,0,Sl(f)+Ll(f,fh(f,4))+0.000000001,Rb(f,2*fh(f,4)) if fh(f,5) == 0 else -Bd(f),-Bd(f) if fh(f,5) == 0 else Hi(f,fh(f,4))) == 1) or (fh(f,0) == 2 and fh(f,4) == 2*ex(f,0) and 2 < fh(f,4) and lp(f) == 1 and Sl(f) <= Bd(f)) or (fh(f,0) == 3 and fh(f,5) == fh(f,4) and vc(f,2) == 1 and Bd(f) <= 0 and Uv(f,1) < Bd(f)*Uv(f,0)) or (fh(f,0) == 4 and fh(f,5) == 1-fh(f,4) and vc(f,3) == 1 and me(f,3,2,fh(f,5)) == 1 and me(f,4,fh(f,5),fh(f,5)) == 1 and Rb(f,3) <= Ll(f,0) and Rb(f,4) <= Ll(f,0) and 0 <= Ll(f,0) and Ll(f,0) <= Bd(f) and Uv(f,1)+Ll(f,0)*Uv(f,0) < 0 and Uv(f,2)+Ll(f,0)*Uv(f,1)+Bd(f)*(Uv(f,1)+Ll(f,0)*Uv(f,0)) <= 0) or (fh(f,0) == 5 and fh(f,1) == 1 and fh(f,3) == 2 and fh(f,5) == 1 and fh(f,2) < nL and fh(f,4)%2 == 0 and 2 < fh(f,4) and box(f,0,gp(fh(f,2)),fh(f,4)) == 1 and ok(f,6,1,fh(f,2),0,fh(f,4),1) == 1 and Ll(f,0)**2*Rb(f,6) <= Bd(f)) or (fh(f,0) == 6 and fh(f,1) == 0 and fh(f,5) == 1 and fh(f,2)%4 == 3 and 3 < fh(f,2) and 2 < fh(f,4) and box(f,0,fh(f,3),fh(f,4)) == 1 and ok(f,6,0,fh(f,2)-4,fh(f,3),fh(f,4),1) == 1 and Ll(f,0)**2*Rb(f,6) <= Bd(f)) or (fh(f,0) == 7 and fh(f,5) == 0 and fh(f,4) == 2*(2*ex(f,0)) and 2 < fh(f,4) and tb(f) == 1 and -Ll(f,0)**(2*ex(f,0))-Ll(f,1)**(2*ex(f,0)) <= Bd(f)) or (fh(f,0) == 8 and fh(f,1) == 0 and fh(f,4) == 2*(ex(f,1)+ex(f,2)) and fh(f,2) == gp(nL+ex(f,0)) and fh(f,3) == gq(nL+ex(f,0)) and nL+ex(f,0) < nV and max(ex(f,1),ex(f,2)) < cm(nL+ex(f,0)) and all(ex(f,j+1) == 1 or ex(f,j+1) == 2 or ex(f,j+1) == 3 or ex(f,j+1) == 5 for j in range(2)) and Sn(fh(f,5))*Tr(ex(f,0),ex(f,1),ex(f,2)) <= Bd(f)) or (fh(f,0) == 9 and fh(f,1) == 1 and fh(f,3) == 0 and fh(f,2) < nL and tb(f) == 1 and (fh(f,4) == 2 or (fh(f,4) == 1 and Ll(f,1) == 0)) and 0 <= Bd(f) and all(Ts(fh(f,2),u) < Bd(f)**4+(Ll(f,0)**4 if u == 0 else 0)+(Ll(f,1)**4 if u == ex(f,0) else 0) and (u == 0 or Ts(fh(f,2),u) < Ll(f,0)**4) and (Ll(f,1) == 0 or u == ex(f,0) or Ts(fh(f,2),u) < Ll(f,1)**4+(Ll(f,0)**4 if u == 0 else 0)) for u in range(nG(fh(f,2))*2))) or (fh(f,0) == 10 and fh(f,1) == 1 and fh(f,3) == 0 and fh(f,4) == 8 and fh(f,5) == 1 and fh(f,2) < nL and sum(Ts(fh(f,2),u) for u in range(nG(fh(f,2))*2)) <= Bd(f)) for f in range(nF-1))
assert 12 < nL and gp(12) == 9 and box(nF-1,1,12,0) == 1 and ok(nF-1,6,1,12,1,0,0) == 1 and ok(nF-1,7,0,7,64,96,1) == 1 and 0 < Ll(nF-1,0) and 0 < -Rb(nF-1,6) and 0.3622619368+4*log(Rb(nF-1,7))/6144 < log(-Rb(nF-1,6))-log(Ll(nF-1,0))
```

The certificate's arrays, by value or by size: clv: 46; tv: 756; gp = [6, 8, 10, 12, 7, 7, 8, 8, 10, 10, 7, 7, 9, 8, 8, 6, 6, 6, 4, 4, 4, 4, 4, 4, 7, 7]; gq = [3, 3, 3, 3, 3, 3, 3, 3, 3, 3, 3, 3, 3, 8, 10, 8, 10, 6, 4, 6, 8, 10, 12, 14, 8, 10]; nR = [4, 7, 11, 18, 5, 5, 7, 7, 11, 11, 5, 5, 8, 743, 3561, 121, 391, 34, 7, 13, 35, 81, 199, 477, 181, 621]; val: 26 × 3561; nG = [3, 4, 5, 6, 2, 2, 4, 4, 5, 5, 2, 2, 2]; nD = [15, 28, 40, 72, 8, 12, 12, 16, 15, 25, 20, 50, 32]; cm = [6, 4, 5, 6, 2, 4, 4, 4, 5, 5, 4, 14, 6, 8, 5, 8, 8, 8, 8, 8, 8, 8, 8, 8, 8, 8]; um = [401, 380, 390, 386, 459, 481, 382, 372, 382, 393, 480, 481, 391]; rot: 13 × 18; rw: 13 × 72; chi: 13 × 18; att: 13 × 18 × 64; slot: 13 × 72; cl: 13 × 18; base: 13 × 7; mul: 13 × 7; sg: 13 × 7 × 72; clr: 46; ml: 46; tk: 756; st: 757; par = [26, 13, 18, 72, 3561, 46, 756]; d0: 7583; d1: 7583; tc: 13 × 32 × 2; fh: 1025 × 6; rf: 1025 × 20; ex: 1025 × 20; nt: 1025; Bn: 1025; Yn: 1025 × 20; Lv: 1025 × 2; Sc: 13 × 3; fi = [1025, 20].

## Proof for the lower bound

Comments that start with `-->` or `/->` are Lean's own output: what is new in the first goal and its hypotheses before the next tactic, apart from very long entries. In them, … is a subterm that hasn't changed since that goal or hypothesis was last shown.

```lean
section -- H.Sp

open Matrix Finset ComplexOrder
noncomputable section
namespace HC
/-- A finite spectrum with a distinguished top and bottom. -/
structure Sp where
  ι : Type
  [ft : Fintype ι]
  [de : DecidableEq ι]
  l : ι → ℝ
  t : ι
  b : ι
  ne : t ≠ b
  ht : ∀ i, l i ≤ l t
  hb : ∀ i, l b ≤ l i
attribute [instance] Sp.ft Sp.de
def Sp.cl (S : Sp) (i : S.ι) : ℕ := if i = S.t then 0 else if i = S.b then 1 else 2
def Sp.m (S : Sp) (c : ℕ) : ℝ := ∑ i, S.l i ^ c
def Sp.V (S : Sp) (μ : ℕ → ℝ) : Prop := ∃ w : S.ι → ℝ, ∀ j, μ j = ∑ i, w i ^ 2 * S.l i ^ j
lemma Sp.cl_lt (S : Sp) (i) : S.cl i < 3 := by unfold cl; /-> ⊢ (if i = S.t then 0 else if i = S.b then 1 else 2) < 3 -/ grind
lemma Sp.V.q {S : Sp} {μ} (h : S.V μ) (a b c : ℝ) (H : ∀ i, 0 ≤ a + b * S.l i + c * S.l i ^ 2) : 0 ≤ a * μ 0 + b * μ 1 + c * μ 2 := by
  obtain ⟨w, h⟩ := h
  --> w : S.ι → ℝ;  h : ∀ (j : ℕ), μ j = ∑ i, w i ^ 2 * S.l i ^ j
  simp only [h, mul_sum, ← sum_add_distrib]
  --> ⊢ 0 ≤ ∑ x, (a * (w x ^ 2 * S.l x ^ 0) + b * (w x ^ 2 * S.l x ^ 1) + c * (w x ^ 2 * S.l x ^ 2))
  exact sum_nonneg fun i _ => by linarith [mul_nonneg (sq_nonneg (w i)) (H i)]
lemma Sp.V.le {S : Sp} {μ L} (h : S.V μ) (H : ∀ i, |S.l i| ≤ L) {n} (hn : Even n) (k) : μ (n + k) ≤ L ^ k * μ n := by
  obtain ⟨w, h⟩ := h
  --> w : S.ι → ℝ;  h : ∀ (j : ℕ), μ j = ∑ i, w i ^ 2 * S.l i ^ j
  simp only [h, mul_sum]
  --> ⊢ ∑ i, w i ^ 2 * S.l i ^ (n + k) ≤ ∑ i, L ^ k * (w i ^ 2 * S.l i ^ n)
  refine sum_le_sum fun i _ => ?_
  --> i : S.ι;  x✝ : i ∈ univ  ⊢ w i ^ 2 * S.l i ^ (n + k) ≤ L ^ k * (w i ^ 2 * S.l i ^ n)
  rw [pow_add, ← mul_assoc, mul_comm]
  --> ⊢ S.l i ^ k * (w i ^ 2 * S.l i ^ n) ≤ L ^ k * (w i ^ 2 * S.l i ^ n)
  exact mul_le_mul_of_nonneg_right ((le_abs_self _).trans (by grw [abs_pow, H i])) (mul_nonneg (sq_nonneg _) (hn.pow_nonneg _))
lemma Sp.m_mul (S : Sp) {c} (h : Even c) (k) : S.m (c * (k + 1)) ≤ S.m c ^ (k + 1) := by
  simp only [m, pow_mul, pow_succ, mul_sum]
  --> ⊢ ∑ x, (S.l x ^ c) ^ k * S.l x ^ c ≤ ∑ i, (∑ i, S.l i ^ c) ^ k * S.l i ^ c
  gcongr with i
  --> i : S.ι;  a✝ : i ∈ univ  ⊢ 0 ≤ S.l i ^ c
  any_goals exact h.pow_nonneg _
  --> i : S.ι;  a✝ : i ∈ univ  ⊢ S.l i ^ c ≤ ∑ i, S.l i ^ c
  exact single_le_sum (fun i _ => h.pow_nonneg (S.l i)) (mem_univ i)
variable {ι : Type} [Fintype ι] [DecidableEq ι]
lemma diagz {E : Matrix ι ι ℝ} (h : E.IsHermitian) : ∃ (l : ι → ℝ) (V : Matrix ι ι ℝ), Vᵀ * V = 1 ∧ ∀ c, E ^ c = V * diagonal (l ^ c) * Vᵀ := by
  refine ⟨h.eigenvalues, h.eigenvectorUnitary, h.eigenvectorUnitary.2.1, fun c => ?_⟩
  --> c : ℕ  ⊢ E ^ c = ↑h.eigenvectorUnitary * diagonal (h.eigenvalues ^ c) * (↑h.eigenvectorUnitary)ᵀ
  conv_lhs => rw [h.spectral_theorem, ← map_pow, diagonal_pow]
  --> ⊢ ((Unitary.conjStarAlgAut ℝ (Matrix ι ι ℝ)) h.eigenvectorUnitary) (diagonal (RCLike.ofReal ∘ h.eigenvalues ^ c)) = …
  rfl
structure Rep (E : Matrix ι ι ℝ) (S : Sp) : Prop where
  m : ∀ c, 0 < c → S.m c = (E ^ c).trace
  v : ∀ x, S.V fun j => x ⬝ᵥ E ^ j *ᵥ x
  e : ∃ V : Matrix ι S.ι ℝ, V * Vᵀ = 1 ∧ Vᵀ * E * V = diagonal S.l
lemma exRep {E : Matrix ι ι ℝ} (h : ∀ i j, E j i = E i j) : ∃ S, Rep E S := by
  obtain ⟨l, V, h1, h2⟩ := diagz (IsHermitian.ext h)
  --> l : ι → ℝ;  V : Matrix ι ι ℝ;  h1 : Vᵀ * V = 1;  h2 : ∀ (c : ℕ), E ^ c = V * diagonal (l ^ c) * Vᵀ
  let f : ι ⊕ Bool → ℝ := Sum.elim l 0
  obtain ⟨t, ht⟩ := Finite.exists_max f
  --> t : ι ⊕ Bool;  ht : ∀ (x : ι ⊕ Bool), f x ≤ f t
  obtain ⟨b, ne, hb⟩ : ∃ b, t ≠ b ∧ ∀ i, f b ≤ f i := by
    obtain ⟨b, hb⟩ := Finite.exists_min f
    --> b : ι ⊕ Bool;  hb : ∀ (x : ι ⊕ Bool), f b ≤ f x
    obtain ⟨c, hc⟩ := Sum.inr_injective.exists_ne t
    --> c : Bool;  hc : Sum.inr c ≠ t
    by_cases e : t = b
    --> e : t = b
    exacts [⟨_, hc.symm, fun i => (ht _).trans (e ▸ hb i)⟩, ⟨b, e, hb⟩]
  refine ⟨⟨_, f, t, b, ne, ht, hb⟩, fun c hc => ?_, fun x => ⟨Sum.elim (x ᵥ* V) 0, fun j => ?_⟩, fromCols V 0, ?_, ?_⟩
  --> c : ℕ;  hc : 0 < c
  --> ⊢ { ι := ι ⊕ Bool, ft := instFintypeSum ι Bool, de := fun a b => instDecidableEqSum a b, l := f, t := t, b := b, ne := ne, ht := ht, hb := hb }.m c = (E ^ c).trace
  · rw [h2, trace_mul_cycle, h1]; /-> ⊢ … = (1 * diagonal (l ^ c)).trace -/ simp [Sp.m, f, hc.ne']
  --> x : ι → ℝ;  j : ℕ
  --> ⊢ (fun j => x ⬝ᵥ E ^ j *ᵥ x) j = ∑ i, (x ᵥ* V ⊕ᵥ 0) i ^ 2 * { ι := ι ⊕ Bool, ft := instFintypeSum ι Bool, de := fun a b => instDecidableEqSum a b, l := f, t := t, b := b, ne := ne, ht := ht, hb := hb }.l i ^ j
  · simp only [h2, ← mulVec_mulVec]
    --> ⊢ x ⬝ᵥ V *ᵥ diagonal (l ^ j) *ᵥ Vᵀ *ᵥ x = ∑ x_1, (x ᵥ* V ⊕ᵥ 0) x_1 ^ 2 * f x_1 ^ j
    rw [dotProduct_mulVec, mulVec_transpose]
    --> ⊢ x ᵥ* V ⬝ᵥ diagonal (l ^ j) *ᵥ x ᵥ* V = ∑ x_1, (x ᵥ* V ⊕ᵥ 0) x_1 ^ 2 * f x_1 ^ j
    simp [dotProduct, mulVec_diagonal, f]; congr! 1; /-> x✝ : ι;  a✝ : x✝ ∈ univ  ⊢ (x ᵥ* V) x✝ * (l x✝ ^ j * (x ᵥ* V) x✝) = (x ᵥ* V) x✝ ^ 2 * l x✝ ^ j -/ ring
  --> ⊢ V.fromCols 0 * (V.fromCols 0)ᵀ = 1
  · simp [transpose_fromCols, fromCols_mul_fromRows, mul_eq_one_comm.1 h1]
  --> ⊢ (V.fromCols 0)ᵀ * E * V.fromCols 0 = diagonal { ι := ι ⊕ Bool, ft := instFintypeSum ι Bool, de := fun a b => instDecidableEqSum a b, l := f, t := t, b := b, ne := ne, ht := ht, hb := hb }.l
  · have : Vᵀ * E * V = diagonal l := by
      rw [← pow_one E, h2]; simp only [Matrix.mul_assoc, h1]; /-> ⊢ Vᵀ * (V * (diagonal (l ^ 1) * 1)) = diagonal l -/ simp [← Matrix.mul_assoc, h1]
    simp only [transpose_fromCols]
    --> ⊢ Vᵀ.fromRows 0ᵀ * E * V.fromCols 0 = diagonal f
    rw [fromRows_mul, fromRows_mul_fromCols, this]
    --> ⊢ fromBlocks (diagonal l) (Vᵀ * E * 0) (0ᵀ * E * V) (0ᵀ * E * 0) = diagonal f
    ext (i|i) (j|j) <;> simp [f, diagonal]
def Prj (E P : Matrix ι ι ℂ) := IsStarProjection P ∧ Commute P E
def Sp.Sec (S : Sp) (n : ℕ) (t : ℕ → ℝ) := ∃ w : ℕ → S.ι → ℝ, (∀ i, ∑ s ∈ range n, w s i = 1) ∧ ∀ s < n, ∑ i, w s i * S.l i ^ 4 ≤ t s ∧ ∀ i, w s i ≠ 0 → ∀ I : Finset S.ι, i ∉ I → (∀ j ∈ I, w s j = 0 ∨ w s j = 1) → S.l i ^ 4 + ∑ j ∈ I, w s j * S.l j ^ 4 ≤ t s
lemma Prj.key {l : ι → ℝ} {P} (h : Prj (diagonal fun i => (l i : ℂ)) P) (i) (hi : (P i i).re ≠ 0) (I : Finset ι) (hI : i ∉ I) (H : ∀ j ∈ I, (P j j).re = 0 ∨ (P j j).re = 1) : l i ^ 4 + ∑ j ∈ I, (P j j).re * l j ^ 4 ≤ ∑ j, (P j j).re * l j ^ 4 := by
  have s i j : star (P j i) = P i j := congrFun₂ h.1.2 i j
  have m i j : P i j = ∑ k, P i k * star (P j k) := by simp only [s]; /-> ⊢ P i j = ∑ x, P i x * P x j -/ exact (congrFun₂ h.1.1 i j).symm
  have w i : (P i i).re = ∑ k, ‖P i k‖ ^ 2 := by rw [m]; /-> ⊢ (∑ k, P i k * star (P i k)).re = ∑ k, ‖P i k‖ ^ 2 -/ simp [Complex.sq_norm, Complex.normSq_apply]
  have p i : 0 ≤ (P i i).re := by rw [w]; /-> ⊢ 0 ≤ ∑ k, ‖P i k‖ ^ 2 -/ positivity
  have z j (hj : j ∈ I) : ‖P i j‖ ^ 2 = 0 := by
    have := add_le_sum (fun k _ => sq_nonneg ‖P j k‖) (mem_univ i) (mem_univ j) (by grind)
    --> this : ‖P j i‖ ^ 2 + ‖P j j‖ ^ 2 ≤ ∑ k, ‖P j k‖ ^ 2
    rw [← w] at this; rw [← s, norm_star]
    --> this : ‖P j i‖ ^ 2 + ‖P j j‖ ^ 2 ≤ (P j j).re  ⊢ ‖P j i‖ ^ 2 = 0
    rcases H j hj with e | e <;> nlinarith [Complex.re_le_norm (P j j), sq_nonneg ‖P j i‖]
  have k j : ‖P i j‖ ^ 2 * l i ^ 4 ≤ (P i i).re * ((P j j).re * l j ^ 4) := by
    have : ‖P i j‖ ^ 2 * l i ^ 4 = ‖P i j‖ ^ 2 * l j ^ 4 := by
      have := congrFun₂ h.2 i j
      --> this : (P * diagonal fun i => ↑(l i)) i j = ((diagonal fun i => ↑(l i)) * P) i j
      simp [mul_comm (P i j)] at this
      --> this : l j = l i ∨ P i j = 0
      rcases this with e | e <;> simp [e]
    rw [this, ← mul_assoc, w, w, m i j]
    --> ⊢ ‖∑ k, P i k * star (P j k)‖ ^ 2 * l j ^ 4 ≤ ((∑ k, ‖P i k‖ ^ 2) * ∑ k, ‖P j k‖ ^ 2) * l j ^ 4
    grw [← sum_mul_sq_le_sq_mul_sq, norm_sum_le]; /-> ⊢ (∑ i_1, ‖P i i_1 * star (P j i_1)‖) ^ 2 * l j ^ 4 ≤ (∑ i_1, ‖P i i_1‖ * ‖P j i_1‖) ^ 2 * l j ^ 4 -/ simp
  have := sum_le_sum fun j (_ : j ∈ Iᶜ) => k j
  --> this : ∑ i_1 ∈ Iᶜ, ‖P i i_1‖ ^ 2 * l i ^ 4 ≤ ∑ i_1 ∈ Iᶜ, (P i i).re * ((P i_1 i_1).re * l i_1 ^ 4)
  have e := w i
  --> e : (P i i).re = ∑ k, ‖P i k‖ ^ 2
  rw [← sum_add_sum_compl I, sum_eq_zero z, zero_add] at e
  --> e : (P i i).re = ∑ i_1 ∈ Iᶜ, ‖P i i_1‖ ^ 2
  rw [← sum_mul, ← e, ← mul_sum] at this
  --> this : (P i i).re * l i ^ 4 ≤ (P i i).re * ∑ i ∈ Iᶜ, (P i i).re * l i ^ 4
  rw [← sum_add_sum_compl I]
  --> ⊢ l i ^ 4 + ∑ j ∈ I, (P j j).re * l j ^ 4 ≤ ∑ i ∈ I, (P i i).re * l i ^ 4 + ∑ i ∈ Iᶜ, (P i i).re * l i ^ 4
  linarith [le_of_mul_le_mul_left this ((p i).lt_of_ne' hi)]
lemma Rep.sec {E : Matrix ι ι ℝ} {S n} {t : ℕ → ℝ} (h : Rep E S) (hn : 0 < n) (P : ℕ → Matrix ι ι ℂ) (h1 : ∑ s ∈ range n, P s = 1) (h2 : ∀ s, Prj (E.map Complex.ofRealHom) (P s)) (h3 : ∀ s < n, (P s * E.map Complex.ofRealHom ^ 4).trace.re ≤ t s) : S.Sec n t := by
  obtain ⟨V, a, b⟩ := h.e
  --> V : Matrix ι S.ι ℝ;  a : V * Vᵀ = 1;  b : Vᵀ * E * V = diagonal S.l
  obtain ⟨W, a, b⟩ : ∃ W : Matrix ι S.ι ℂ, W * Wᴴ = 1 ∧ Wᴴ * E.map Complex.ofRealHom * W = diagonal fun i => (S.l i : ℂ) := by
    have : (V.map Complex.ofRealHom)ᴴ = Vᵀ.map Complex.ofRealHom := by ext; /-> i✝ : S.ι;  j✝ : ι  ⊢ (V.map ⇑Complex.ofRealHom)ᴴ i✝ j✝ = Vᵀ.map (⇑Complex.ofRealHom) i✝ j✝ -/ simp
    use V.map Complex.ofRealHom
    --> ⊢ V.map ⇑Complex.ofRealHom * (V.map ⇑Complex.ofRealHom)ᴴ = 1 ∧ (V.map ⇑Complex.ofRealHom)ᴴ * E.map ⇑Complex.ofRealHom * V.map ⇑Complex.ofRealHom = diagonal fun i => ↑(S.l i)
    simp only [this, ← Matrix.map_mul, a, b]; /-> ⊢ Matrix.map 1 ⇑Complex.ofRealHom = 1 ∧ (diagonal S.l).map ⇑Complex.ofRealHom = diagonal fun i => ↑(S.l i) -/ simp
  have m (X Y : Matrix ι ι ℂ) : (Wᴴ * X * W) * (Wᴴ * Y * W) = Wᴴ * (X * Y) * W := by
    simp only [Matrix.mul_assoc]; /-> ⊢ Wᴴ * (X * (W * (Wᴴ * (Y * W)))) = Wᴴ * (X * (Y * W)) -/ rw [← Matrix.mul_assoc W, a, Matrix.one_mul]
  -- the padding coordinates are put in sector 0
  let N s : Matrix S.ι S.ι ℂ := if s = 0 then 1 - Wᴴ * (1 : Matrix ι ι ℂ) * W else 0
  have n1 s (X : Matrix ι ι ℂ) : N s * (Wᴴ * X * W) = 0 ∧ (Wᴴ * X * W) * N s = 0 := by
    unfold N; /-> ⊢ (if s = 0 then 1 - Wᴴ * 1 * W else 0) * (Wᴴ * X * W) = 0 ∧ (Wᴴ * X * W * if s = 0 then 1 - Wᴴ * 1 * W else 0) = 0 -/ split <;> simp only [sub_mul, mul_sub, m, one_mul, mul_one, sub_self, zero_mul, mul_zero, and_self]
  have k {X : Matrix ι ι ℂ} (h : IsStarProjection X) : IsStarProjection (Wᴴ * X * W) := ⟨by rw [IsIdempotentElem, m, h.1], isHermitian_conjTranspose_mul_mul W h.2⟩
  refine ⟨fun s i => ((Wᴴ * P s * W + N s) i i).re, fun i => ?_, fun s hs => ?_⟩
  --> i : S.ι  ⊢ ∑ s ∈ range n, (fun s i => ((Wᴴ * P s * W + N s) i i).re) s i = 1
  · rw [← Complex.re_sum, ← Matrix.sum_apply, sum_add_distrib, ← Matrix.sum_mul, ← Matrix.mul_sum, h1]; /-> ⊢ ((Wᴴ * 1 * W + ∑ x ∈ range n, N x) i i).re = 1 -/ simp [N, hn]
  --> s : ℕ;  hs : s < n
  --> ⊢ ∑ i, (fun s i => ((Wᴴ * P s * W + N s) i i).re) s i * S.l i ^ 4 ≤ t s ∧ ∀ (i : S.ι), (fun s i => ((Wᴴ * P s * W + N s) i i).re) s i ≠ 0 → ∀ (I : Finset S.ι), i ∉ I → (∀ j ∈ I, (fun s i => ((Wᴴ * P s * W + N s) i i).re) s j = 0 ∨ (fun s i => ((Wᴴ * P s * W + N s) i i).re) s j = 1) → S.l i ^ 4 + ∑ j ∈ I, (fun s i => ((Wᴴ * P s * W + N s) i i).re) s j * S.l j ^ 4 ≤ t s
  have : ((Wᴴ * P s * W + N s) * (Wᴴ * E.map Complex.ofRealHom * W) ^ 4).trace.re ≤ t s := by
    simp only [pow_succ, pow_zero, one_mul, m, add_mul, n1, add_zero] at h3 ⊢
    --> h3 : ∀ s < n, (P s * (E.map ⇑Complex.ofRealHom * E.map ⇑Complex.ofRealHom * E.map ⇑Complex.ofRealHom * E.map ⇑Complex.ofRealHom)).trace.re ≤ t s
    --> ⊢ (Wᴴ * (P s * (E.map ⇑Complex.ofRealHom * E.map ⇑Complex.ofRealHom * E.map ⇑Complex.ofRealHom * E.map ⇑Complex.ofRealHom)) * W).trace.re ≤ t s
    rw [trace_mul_cycle, a, one_mul]; /-> ⊢ ….trace.re ≤ t s -/ exact h3 s hs
  simp only [b, diagonal_pow, trace, diag_apply, mul_diagonal, Pi.pow_apply, ← Complex.ofReal_pow, Complex.re_sum, Complex.re_mul_ofReal] at this
  --> this : ∑ x, ((Wᴴ * P s * W + N s) x x).re * S.l x ^ 4 ≤ t s
  refine ⟨this, fun i hi I hI H => (Prj.key ⟨(k (h2 s).1).add ?_ (n1 _ _).2, ?_⟩ i hi I hI H).trans this⟩
  --> i : S.ι;  hi : (fun s i => ((Wᴴ * P s * W + N s) i i).re) s i ≠ 0;  I : Finset S.ι;  hI : i ∉ I
  --> H : ∀ j ∈ I, (fun s i => ((Wᴴ * P s * W + N s) i i).re) s j = 0 ∨ (fun s i => ((Wᴴ * P s * W + N s) i i).re) s j = 1
  --> ⊢ IsStarProjection (N s)
  · unfold N; split; /-> h✝ : s = 0  ⊢ IsStarProjection (1 - Wᴴ * 1 * W) -/ exacts [(k (.one _)).one_sub, .zero _]
  --> i : S.ι;  hi : (fun s i => ((Wᴴ * P s * W + N s) i i).re) s i ≠ 0;  I : Finset S.ι;  hI : i ∉ I
  --> H : ∀ j ∈ I, (fun s i => ((Wᴴ * P s * W + N s) i i).re) s j = 0 ∨ (fun s i => ((Wᴴ * P s * W + N s) i i).re) s j = 1
  --> ⊢ Commute (Wᴴ * P s * W + N s) (diagonal fun i => ↑(S.l i))
  · simp only [commute_iff_eq, ← b, add_mul, mul_add, n1, m, (h2 s).2.eq]
def av (G : ℕ) (U : Matrix ι ι ℂ) := (G : ℂ)⁻¹ • ∑ g ∈ range G, U ^ g
lemma av_comm {U X : Matrix ι ι ℂ} (h : Commute U X) (G) (z : ℂ) : Commute (av G (z • U)) X := (Commute.sum_left _ _ _ fun g _ => (h.smul_left z).pow_left g).smul_left _
def om (G : ℕ) := Complex.exp (2 * Real.pi * Complex.I / G)
lemma om_pow {G} (hG : G ≠ 0) (s) : (om G ^ s) ^ G = 1 := by rw [pow_right_comm, om, (Complex.isPrimitiveRoot_exp G hG).1, one_pow]
def pm (f : ι → ι) : Matrix ι ι ℂ := of fun i j => if f i = j then 1 else 0
lemma pm_mul (f : ι → ι) (X : Matrix ι ι ℂ) (i j) : (pm f * X) i j = X (f i) j := by simp [pm, mul_apply]
lemma pm_pow (f : ι → ι) (g) : pm f ^ g = pm f^[g] := by
  induction' g with g ih; /-> ⊢ pm f ^ 0 = pm f^[0] -/ rfl
  --> ih : pm f ^ g = pm f^[g]  ⊢ pm f ^ (g + 1) = pm f^[g + 1]
  ext; rw [pow_succ', pm_mul, ih]; /-> i✝ j✝ : ι  ⊢ pm f^[g] (f i✝) j✝ = pm f^[g + 1] i✝ j✝ -/ rfl
def Cyc (G : ℕ) (f : ι → ι) := G ≠ 0 ∧ f^[G] = id
lemma Cyc.bij {G} {f : ι → ι} (h : Cyc G f) : f.Bijective := by
  obtain ⟨g, rfl⟩ := Nat.exists_eq_succ_of_ne_zero h.1
  --> g : ℕ;  h : Cyc g.succ f
  exact (Function.LeftInverse.injective (g := f^[g]) (congrFun h.2)).bijective_of_finite
lemma Cyc.prj {G} {f : ι → ι} (h : Cyc G f) (s) : IsStarProjection (av G (om G ^ s • pm f)) := by
  have a : (om G ^ s • pm f) ^ G = 1 := by rw [smul_pow, om_pow h.1, pm_pow, h.2, one_smul]; /-> ⊢ pm id = 1 -/ rfl
  have b : (om G ^ s • pm f) ∈ unitaryGroup ι ℂ := by
    rw [mem_unitaryGroup_iff, star_smul, smul_mul_smul, Complex.star_def, Complex.mul_conj', Complex.norm_eq_one_of_pow_eq_one (om_pow h.1 s) h.1]
    --> ⊢ ↑1 ^ 2 • (pm f * star (pm f)) = 1
    ext; simp [pm_mul]; /-> i✝ j✝ : ι  ⊢ (starRingEnd ℂ) (pm f j✝ (f i✝)) = 1 i✝ j✝ -/ simp [pm, one_apply, h.bij.1.eq_iff, eq_comm]
  generalize om G ^ s • pm f = U at a b
  --> U : Matrix ι ι ℂ;  a : U ^ G = 1;  b : U ∈ unitaryGroup ι ℂ  ⊢ IsStarProjection (av G U)
  have c : av G U * U = av G U := by rw [← sub_eq_zero, ← mul_sub_one, av, smul_mul_assoc, geom_sum_mul, a]; /-> ⊢ (↑G)⁻¹ • (1 - 1) = 0 -/ simp
  have d g : av G U * star U ^ g = av G U := by
    induction' g with g ih; /-> ⊢ av G U * star U ^ 0 = av G U -/ simp
    --> ih : av G U * star U ^ g = av G U  ⊢ av G U * star U ^ (g + 1) = av G U
    rw [pow_succ, ← mul_assoc, ih]; /-> ⊢ av G U * star U = av G U -/ nth_rw 1 [← c, mul_assoc, b.2, mul_one]
  have e : av G U * star (av G U) = av G U := by
    nth_rw 2 [av]; /-> ⊢ av G U * star ((↑G)⁻¹ • ∑ g ∈ range G, U ^ g) = av G U -/ simp [mul_sum, d, -nsmul_eq_mul, ← Nat.cast_smul_eq_nsmul ℂ, h.1]
  have := e ▸ IsSelfAdjoint.mul_star_self (av G U)
  --> this : IsSelfAdjoint (av G U)
  exact ⟨by rwa [this] at e, this⟩
lemma av_sum {G} (hG : G ≠ 0) (U : Matrix ι ι ℂ) : ∑ s ∈ range G, av G (om G ^ s • U) = 1 := by
  simp only [av, ← smul_sum, smul_pow]
  --> ⊢ (↑G)⁻¹ • ∑ x ∈ range G, ∑ x_1 ∈ range G, (om G ^ x) ^ x_1 • U ^ x_1 = 1
  rw [sum_comm, sum_eq_single_of_mem 0 (by grind)]
  --> ⊢ (↑G)⁻¹ • ∑ x ∈ range G, (om G ^ x) ^ 0 • U ^ 0 = 1
  · simp [-nsmul_eq_mul, ← Nat.cast_smul_eq_nsmul ℂ, hG]
  --> ⊢ ∀ b ∈ range G, b ≠ 0 → ∑ x ∈ range G, (om G ^ x) ^ b • U ^ b = 0
  intro g a b
  --> g : ℕ;  a : g ∈ range G;  b : g ≠ 0  ⊢ ∑ x ∈ range G, (om G ^ x) ^ g • U ^ g = 0
  simp only [pow_right_comm _ _ g, ← sum_smul]
  --> ⊢ (∑ i ∈ range G, (om G ^ g) ^ i) • U ^ g = 0
  rw [geom_sum_eq (by exact (Complex.isPrimitiveRoot_exp G hG).pow_ne_one_of_pos_of_lt b (mem_range.1 a)), om_pow hG]; /-> ⊢ ((1 - 1) / (om G ^ g - 1)) • U ^ g = 0 -/ simp
lemma sum2 {M} [AddCommMonoid M] (G) (F : ℕ → ℕ → M) : ∑ s ∈ range (G * 2), F (s / 2) (s % 2) = ∑ g ∈ range G, ∑ h ∈ range 2, F g h := by
  induction' G with G ih; /-> ⊢ ∑ s ∈ range (0 * 2), F (s / 2) (s % 2) = ∑ g ∈ range 0, ∑ h ∈ range 2, F g h -/ simp
  --> ih : ∑ s ∈ range (G * 2), F (s / 2) (s % 2) = ∑ g ∈ range G, ∑ h ∈ range 2, F g h
  --> ⊢ ∑ s ∈ range ((G + 1) * 2), F (s / 2) (s % 2) = ∑ g ∈ range (G + 1), ∑ h ∈ range 2, F g h
  simp [add_mul, sum_range_succ, ih, add_assoc, show (G * 2 + 1) / 2 = G by omega]
def co (G s g : ℕ) := Real.cos (Real.pi * (2 * (s / 2 * (g / 2) : ℕ) / G + (s % 2 * (g % 2) : ℕ))) / (G * 2 : ℕ)
lemma Rep.sec2 {E Q : Matrix ι ι ℝ} {S G f τ} {t : ℕ → ℝ} {η} (h : Rep E S) (hE : Eᵀ = E) (hf : Cyc G f) (hτ : Cyc 2 τ) (c : ∀ i, f (τ i) = τ (f i)) (e1 : ∀ i j, E (f i) (f j) = E i j) (e2 : ∀ i j, E (τ i) (τ j) = E i j) (hQ : ∀ e i, |(E ^ 2) e i - Q e i| ≤ η) (ht : ∀ s < G * 2, 1.002 * ∑ g ∈ range (G * 2), co G s g * ∑ e, ∑ i, Q e i * Q e (τ^[g % 2] (f^[g / 2] i)) + 501 * (Fintype.card ι * η) ^ 2 ≤ t s) : S.Sec (G * 2) t := by
  have k {G f} (hf : Cyc G f) (e : ∀ i j, E (f i) (f j) = E i j) : Commute (pm f) (E.map Complex.ofRealHom) := by
    ext i j; obtain ⟨j, rfl⟩ := hf.bij.2 j
    --> i j : ι  ⊢ (pm f * E.map ⇑Complex.ofRealHom) i (f j) = (E.map ⇑Complex.ofRealHom * pm f) i (f j)
    rw [pm_mul]; /-> ⊢ E.map (⇑Complex.ofRealHom) (f i) (f j) = (E.map ⇑Complex.ofRealHom * pm f) i (f j) -/ simp [mul_apply, pm, hf.bij.1.eq_iff, e]
  have c : Commute (pm τ) (pm f) := by ext; simp only [pm_mul]; /-> i✝ j✝ : ι  ⊢ pm f (τ i✝) j✝ = pm τ (f i✝) j✝ -/ simp [pm, c]
  let P a b := av G (om G ^ a • pm f) * av 2 (om 2 ^ b • pm τ)
  have p a b : IsStarProjection (P a b) := (hf.prj a).mul (hτ.prj b) (av_comm (av_comm c _ _).symm _ _)
  refine h.sec (by have := hf.1; omega) (fun s => P (s / 2) (s % 2)) ?_ (fun s => ⟨p _ _, (av_comm (k hf e1) _ _).mul_left (av_comm (k hτ e2) _ _)⟩) fun s hs => le_trans ?_ (ht s hs)
  --> ⊢ ∑ s ∈ range (G * 2), P (s / 2) (s % 2) = 1
  · rw [sum2, ← sum_mul_sum, av_sum hf.1, av_sum hτ.1, one_mul]
  --> s : ℕ;  hs : s < G * 2
  --> ⊢ (P (s / 2) (s % 2) * E.map ⇑Complex.ofRealHom ^ 4).trace.re ≤ 1.002 * ∑ g ∈ range (G * 2), co G s g * ∑ e, ∑ i, Q e i * Q e (τ^[g % 2] (f^[g / 2] i)) + 501 * (↑(Fintype.card ι) * η) ^ 2
  have re i j : (P (s / 2) (s % 2) i j).re = ∑ g ∈ range (G * 2), if τ^[g % 2] (f^[g / 2] i) = j then co G s g else 0 := by
    simp only [P, av, smul_mul_smul, sum_mul_sum, ← sum2, smul_pow]
    --> ⊢ ((((↑G)⁻¹ * (↑2)⁻¹) • ∑ s_1 ∈ range (G * 2), ((om G ^ (s / 2)) ^ (s_1 / 2) * (om 2 ^ (s % 2)) ^ (s_1 % 2)) • (pm f ^ (s_1 / 2) * pm τ ^ (s_1 % 2))) i j).re = …
    simp only [smul_sum, Matrix.sum_apply, Complex.re_sum, Matrix.smul_apply, pm_pow, pm_mul]
    --> ⊢ ∑ i_1 ∈ range (G * 2), (((↑G)⁻¹ * (↑2)⁻¹) • ((om G ^ (s / 2)) ^ (i_1 / 2) * (om 2 ^ (s % 2)) ^ (i_1 % 2)) • pm τ^[i_1 % 2] (f^[i_1 / 2] i) j).re = …
    congr! 1 with g
    --> g : ℕ;  a✝ : g ∈ range (G * 2)
    --> ⊢ (((↑G)⁻¹ * (↑2)⁻¹) • ((om G ^ (s / 2)) ^ (g / 2) * (om 2 ^ (s % 2)) ^ (g % 2)) • pm τ^[g % 2] (f^[g / 2] i) j).re = …
    simp only [pm, of_apply]; split; swap; /-> h✝ : ¬τ^[g % 2] (f^[g / 2] i) = j  ⊢ (((↑G)⁻¹ * (↑2)⁻¹) • ((om G ^ (s / 2)) ^ (g / 2) * (om 2 ^ (s % 2)) ^ (g % 2)) • 0).re = 0 -/ simp
    --> h✝ : τ^[g % 2] (f^[g / 2] i) = j
    --> ⊢ (((↑G)⁻¹ * (↑2)⁻¹) • ((om G ^ (s / 2)) ^ (g / 2) * (om 2 ^ (s % 2)) ^ (g % 2)) • 1).re = co G s g
    rw [co, ← Complex.exp_ofReal_mul_I_re, ← Complex.div_natCast_re]
    --> ⊢ … = (Complex.exp (↑(Real.pi * (2 * ↑(s / 2 * (g / 2)) / ↑G + ↑(s % 2 * (g % 2)))) * Complex.I) / ↑(G * 2)).re
    simp only [om, ← Complex.exp_nat_mul, ← Complex.exp_add, smul_eq_mul]; push_cast; /-> ⊢ ((↑G)⁻¹ * 2⁻¹ * (Complex.exp (↑(g / 2) * (↑(s / 2) * (2 * ↑Real.pi * Complex.I / ↑G)) + ↑(g % 2) * (↑(s % 2) * (2 * ↑Real.pi * Complex.I / 2))) * 1)).re = (Complex.exp (↑Real.pi * (2 * (↑(s / 2) * ↑(g / 2)) / ↑G + ↑(s % 2) * ↑(g % 2)) * Complex.I) / (↑G * 2)).re -/ ring_nf
  specialize p (s / 2) (s % 2)
  --> p : IsStarProjection (P (s / 2) (s % 2))
  generalize P (s / 2) (s % 2) = R at *
  --> R : Matrix ι ι ℂ;  p : IsStarProjection R
  --> re : ∀ (i j : ι), (R i j).re = ∑ g ∈ range (G * 2), if τ^[g % 2] (f^[g / 2] i) = j then co G s g else 0
  --> ⊢ (R * E.map ⇑Complex.ofRealHom ^ 4).trace.re ≤ …
  let N (R : Matrix ι ι ℂ) (x : ι → ℝ) := ∑ i, ∑ j, (R i j).re * (x i * x j)
  have pos {R} (h : IsStarProjection R) x : 0 ≤ N R x := by
    have := (posSemidef_conjTranspose_mul_self R).re_dotProduct_nonneg fun i => x i
    --> this : 0 ≤ RCLike.re ((star fun i => ↑(x i)) ⬝ᵥ (Rᴴ * R) *ᵥ fun i => ↑(x i))
    rw [show Rᴴ = R from h.2, h.1] at this
    --> this : 0 ≤ RCLike.re ((star fun i => ↑(x i)) ⬝ᵥ R *ᵥ fun i => ↑(x i))
    simpa [N, dotProduct, mulVec, mul_sum, mul_left_comm] using this
  have le e : N R ((E ^ 2) e) ≤ 1.002 * N R (Q e) + 501 * ∑ i : ι, η ^ 2 := by
    have a : N 1 ((E ^ 2) e - Q e) ≤ ∑ i : ι, η ^ 2 := sum_le_sum fun i _ => by
      --> i : ι;  x✝ : i ∈ univ  ⊢ ∑ j, (1 i j).re * (((E ^ 2) e - Q e) i * ((E ^ 2) e - Q e) j) ≤ η ^ 2
      grw [← hQ e i]; /-> ⊢ ∑ j, (1 i j).re * (((E ^ 2) e - Q e) i * ((E ^ 2) e - Q e) j) ≤ |(E ^ 2) e i - Q e i| ^ 2 -/ simp [one_apply, apply_ite Complex.re, sq]
    generalize (E ^ 2) e = x at a
    --> x : ι → ℝ;  a : N 1 (x - Q e) ≤ ∑ i, η ^ 2  ⊢ N R x ≤ 1.002 * N R (Q e) + 501 * ∑ i, η ^ 2
    have : N R x + N R (500 • x - 501 • Q e) / 500 + 501 * N (1 - R) (x - Q e) = 1.002 * N R (Q e) + 501 * N 1 (x - Q e) := by
      simp only [N, mul_sum, sum_div, ← sum_add_distrib]; congr! 2; simp; /-> a✝¹ : x✝¹ ∈ univ;  a✝ : x✝ ∈ univ  ⊢ (R x✝¹ x✝).re * (x x✝¹ * x x✝) + (R x✝¹ x✝).re * ((500 * x x✝¹ - 501 * Q e x✝¹) * (500 * x x✝ - 501 * Q e x✝)) / 500 + 501 * (((1 x✝¹ x✝).re - (R x✝¹ x✝).re) * ((x x✝¹ - Q e x✝¹) * (x x✝ - Q e x✝))) = 1.002 * ((R x✝¹ x✝).re * (Q e x✝¹ * Q e x✝)) + 501 * ((1 x✝¹ x✝).re * ((x x✝¹ - Q e x✝¹) * (x x✝ - Q e x✝))) -/ ring
    linarith [pos p (500 • x - 501 • Q e), pos p.one_sub (x - Q e)]
  refine le_trans (le_of_eq ?_) ((sum_le_sum fun e (_ : e ∈ univ) => le e).trans_eq ?_)
  --> ⊢ (R * E.map ⇑Complex.ofRealHom ^ 4).trace.re = ∑ i, N R ((E ^ 2) i)
  · rw [← Matrix.map_pow, show E ^ 4 = (E ^ 2)ᵀ * E ^ 2 by rw [transpose_pow, hE, ← pow_add], ← sum_comm_cycle]
    --> ⊢ (R * ((E ^ 2)ᵀ * E ^ 2).map ⇑Complex.ofRealHom).trace.re = ∑ x, ∑ y, ∑ z, (R x y).re * ((E ^ 2) z x * (E ^ 2) z y)
    simp [trace, mul_apply, mul_sum, -transpose_pow]; congr! 3; /-> x✝² : ι;  a✝² : x✝² ∈ univ;  x✝¹ : ι;  a✝¹ : x✝¹ ∈ univ;  x✝ : ι;  a✝ : x✝ ∈ univ  ⊢ (R x✝² x✝¹).re * ((E ^ 2) x✝ x✝¹ * (E ^ 2) x✝ x✝²) = (R x✝² x✝¹).re * ((E ^ 2) x✝ x✝² * (E ^ 2) x✝ x✝¹) -/ ring
  --> ⊢ ∑ i, (1.002 * N R (Q i) + 501 * ∑ i, η ^ 2) = …
  have e e : N R (Q e) = ∑ g ∈ range (G * 2), co G s g * ∑ i, Q e i * Q e (τ^[g % 2] (f^[g / 2] i)) := by
    simp only [N, re, sum_mul]; rw [sum_comm_cycle]; /-> ⊢ ∑ z ∈ range (G * 2), ∑ x, ∑ y, (if τ^[z % 2] (f^[z / 2] x) = y then co G s z else 0) * (Q e x * Q e y) = … -/ simp [mul_sum]
  simp only [sum_add_distrib, ← mul_sum, e]; rw [sum_comm]; simp [← mul_sum]; /-> ⊢ ↑(Fintype.card ι) * (↑(Fintype.card ι) * η ^ 2) = (↑(Fintype.card ι) * η) ^ 2 -/ ring
end HC

end
end

section -- H.Gr

open Matrix Finset Classical Filter
noncomputable section
namespace HC
class Sys (X : Type) where
  C : X → X → Prop
  sy : ∀ a b, C a b → C b a
open Sys
def ad (p i j : ℕ) := j = if p % 2 = 1 then i + 1 else (i + 1) % (p / 2)
abbrev Ch (p : ℕ) (X) [Sys X] := {f : Fin (p / 2) → X // ∀ i j : Fin (p / 2), ad p i j → C (f i) (f j)}
variable {X Y K : Type} [Sys X] [Sys Y] [Fintype K] [DecidableEq K] {p q r : ℕ}
instance sysB : Sys Bool := ⟨fun a b => ¬(a ∧ b), by grind⟩
instance sysC : Sys (Ch p X) := ⟨fun f g => ∀ i, C (f.1 i) (g.1 i), fun _ _ h i => sy _ _ (h i)⟩
abbrev Iso (X Y) [Sys X] [Sys Y] := @C X _ ≃r @C Y _
def sw (f : Ch p (Ch q X)) : Ch q (Ch p X) := ⟨fun j => ⟨fun i => (f.1 i).1 j, fun a b h => f.2 a b h j⟩, fun a b h i => (f.1 i).2 a b h⟩
def swI : Iso (Ch p (Ch q X)) (Ch q (Ch p X)) := ⟨⟨sw, sw, fun _ => rfl, fun _ => rfl⟩, forall_comm⟩
def chI (e : Iso X Y) : Iso (Ch p X) (Ch p Y) := ⟨(Equiv.piCongrRight fun _ => e.1).subtypeEquiv fun _ => forall₃_congr fun _ _ _ => e.2.symm, forall_congr' fun _ => e.2⟩
def oneI : Iso (Ch 3 X) X := ⟨⟨fun f => f.1 (0 : Fin 1), fun x => ⟨fun _ => x, by simp [ad]⟩, fun f => Subtype.ext (funext (Fin.forall_fin_one.2 rfl)), fun _ => rfl⟩, fun h => Fin.forall_fin_one.2 h, fun h => h _⟩
def Z (p q r : ℕ) : ℝ := Nat.card (Ch r (Ch q (Ch p Bool)))
lemma Z12 (p q r) : Z p q r = Z q p r := congrArg _ (Nat.card_congr (chI swI).1)
lemma Z23 (p q r) : Z p q r = Z p r q := congrArg _ (Nat.card_congr swI.1)
lemma Zc (p q r) : Z p q r = Z r p q := by rw [Z23, Z12]
lemma Z0 : 0 ≤ Z p q r := Nat.cast_nonneg _
lemma pathS (M : Matrix K K ℝ) (n) (F : K → K → ℝ) : ∑ f : Fin (n + 1) → K, (∏ i : Fin n, M (f i.castSucc) (f i.succ)) * F (f (.last n)) (f 0) = ∑ x, ∑ y, (M ^ n) x y * F y x := by
  induction' n with n ih generalizing F <;> rw [← (Fin.consEquiv _).sum_comp, Fintype.sum_prod_type]
  --> ⊢ ∑ x, ∑ y, (∏ i, M ((Fin.consEquiv fun i => K) (x, y) i.castSucc) ((Fin.consEquiv fun i => K) (x, y) i.succ)) * F ((Fin.consEquiv fun i => K) (x, y) (Fin.last 0)) ((Fin.consEquiv fun i => K) (x, y) 0) = ∑ x, ∑ y, (M ^ 0) x y * F y x
  · simp [one_apply]
  --> ih : ∀ (F : K → K → ℝ), ∑ f, (∏ i, M (f i.castSucc) (f i.succ)) * F (f (Fin.last n)) (f 0) = ∑ x, ∑ y, (M ^ n) x y * F y x
  --> ⊢ ∑ x, ∑ y, (∏ i, M ((Fin.consEquiv fun i => K) (x, y) i.castSucc) ((Fin.consEquiv fun i => K) (x, y) i.succ)) * F ((Fin.consEquiv fun i => K) (x, y) (Fin.last (n + 1))) ((Fin.consEquiv fun i => K) (x, y) 0) = ∑ x, ∑ y, (M ^ (n + 1)) x y * F y x
  congr! 1 with x
  --> x : K;  a✝ : x ∈ univ  ⊢ … = ∑ y, (M ^ (n + 1)) x y * F y x
  rw [pow_succ']; simp only [mul_apply, sum_mul]; rw [sum_comm]
  --> ⊢ … = ∑ y, ∑ x_1, M x y * (M ^ n) y x_1 * F x_1 x
  convert ih fun y z => M x z * F y x using 2
  --> x✝ : Fin (n + 1) → K;  a✝ : x✝ ∈ univ
  --> ⊢ (∏ i, M ((Fin.consEquiv fun i => K) (x, x✝) i.castSucc) ((Fin.consEquiv fun i => K) (x, x✝) i.succ)) * F ((Fin.consEquiv fun i => K) (x, x✝) (Fin.last (n + 1))) ((Fin.consEquiv fun i => K) (x, x✝) 0) = (∏ i, M (x✝ i.castSucc) (x✝ i.succ)) * (M x (x✝ 0) * F (x✝ (Fin.last n)) x)
  · simp [Fin.prod_univ_succ]; /-> ⊢ (M x (x✝ 0) * ∏ x, M (x✝ x.castSucc) (x✝ x.succ)) * F (x✝ (Fin.last n)) x = (∏ x, M (x✝ x.castSucc) (x✝ x.succ)) * … -/ ring
  --> a✝ : x✝ ∈ univ  ⊢ ∑ x_1, M x x✝ * (M ^ n) x✝ x_1 * F x_1 x = ∑ y, (M ^ n) x✝ y * (M x x✝ * F y x)
  · congr! 1; /-> a✝¹ : x✝¹ ∈ univ  ⊢ M x x✝¹ * (M ^ n) x✝¹ x✝ * F x✝ x = (M ^ n) x✝¹ x✝ * (M x x✝¹ * F x✝ x) -/ ring
def wt (p) {n} (M : K → K → ℝ) (f : Fin n → K) := ∏ i : Fin n, ∏ j : Fin n, if ad p i j then M (f i) (f j) else 1
lemma cycS (M : Matrix K K ℝ) {b n} (h : 0 < b) (e : n = b) : ∑ f : Fin n → K, wt (2 * b) M f = (M ^ b).trace := by
  subst e; obtain ⟨n, rfl⟩ := Nat.exists_eq_add_one.2 h
  --> h : 0 < n + 1  ⊢ ∑ f, wt (2 * (n + 1)) M f = (M ^ (n + 1)).trace
  have (i j : Fin (n + 1)) : ad (2 * (n + 1)) i j ↔ j = i + 1 := by simp [ad, Fin.ext_iff, Fin.val_add]
  simp only [wt, this, prod_ite_eq']
  --> ⊢ (∑ f, ∏ x, if x + 1 ∈ univ then M (f x) (f (x + 1)) else 1) = (M ^ (n + 1)).trace
  simp [Fin.prod_univ_castSucc, pathS M n M, trace, pow_succ, mul_apply]
def T (X) [Sys X] : Matrix X X ℝ := of fun a b => if C a b then 1 else 0
lemma Tsy (a b : X) : T X b a = T X a b := if_congr ⟨sy _ _, sy _ _⟩ rfl rfl
variable [Fintype X] [DecidableEq X]
lemma subS {K} [Fintype K] (P : K → Prop) {_ : Fintype (Subtype P)} [DecidablePred P] (F : K → ℝ) : ∑ x : Subtype P, F x.1 = ∑ x, if P x then F x else 0 := by
  rw [← sum_filter]; /-> ⊢ ∑ x, F ↑x = ∑ a with P a, F a -/ exact (sum_subtype _ (by simp) F).symm
lemma wtT {n} (f : Fin n → X) : wt p (T X) f = if ∀ i j : Fin n, ad p i j → C (f i) (f j) then 1 else 0 := by
  split; /-> h✝ : ∀ (i j : Fin n), ad p ↑i ↑j → C (f i) (f j)  ⊢ wt p (T X) f = 1 -/ exact prod_eq_one fun _ _ => prod_eq_one (by simp_all [T])
  --> h✝ : ¬∀ (i j : Fin n), ad p ↑i ↑j → C (f i) (f j)  ⊢ wt p (T X) f = 0
  rename_i h; push Not at h; obtain ⟨i, j, h⟩ := h
  --> i j : Fin n;  h : ad p ↑i ↑j ∧ ¬C (f i) (f j)
  exact prod_eq_zero (mem_univ i) (prod_eq_zero (mem_univ j) (by simp [T, h]))
lemma chS (F : _ → ℝ) : ∑ f : Ch p X, F f.1 = ∑ f, wt p (T X) f * F f := by rw [subS]; /-> ⊢ (∑ x, if ∀ (i j : Fin (p / 2)), ad p ↑i ↑j → C (x i) (x j) then F x else 0) = ∑ f, wt p (T X) f * F f -/ simp [wtT]
lemma cardS : Nat.card (Ch p X) = ∑ f : Fin (p / 2) → X, wt p (T X) f := by simpa using chS (X := X) (p := p) 1
lemma cardC {b} (h : 0 < b) : Nat.card (Ch (2 * b) X) = (T X ^ b).trace := cardS.trans (cycS _ h (by omega))
lemma cardP (n) : Nat.card (Ch (2 * n + 3) X) = 1 ⬝ᵥ T X ^ n *ᵥ 1 := by
  rw [cardS, show (2 * n + 3) / 2 = n + 1 by omega]
  --> ⊢ ∑ f, wt (2 * n + 3) (T X) f = 1 ⬝ᵥ T X ^ n *ᵥ 1
  refine .trans (sum_congr rfl fun f _ => ?_) ((pathS (T X) n 1).trans (by simp [dotProduct, mulVec]))
  --> f : Fin (n + 1) → X;  x✝ : f ∈ univ
  --> ⊢ wt (2 * n + 3) (T X) f = (∏ i, T X (f i.castSucc) (f i.succ)) * 1 (f (Fin.last n)) (f 0)
  have a (i : Fin n) (j : Fin (n + 1)) : ad (2 * n + 3) i j ↔ j = i.succ := by simp [ad, Fin.ext_iff]
  have b (j : Fin (n + 1)) : ¬ad (2 * n + 3) n j := by simp [ad, j.2.ne]
  unfold wt; rw [Fin.prod_univ_castSucc]; /-> ⊢ ((∏ i, ∏ j, if ad (2 * n + 3) ↑i.castSucc ↑j then T X (f i.castSucc) (f j) else 1) * ∏ j, if ad (2 * n + 3) ↑(Fin.last n) ↑j then T X (f (Fin.last n)) (f j) else 1) = … -/ simp [a, b]
def ST (p q : ℕ) : Sp := (exRep (@Tsy (Ch q (Ch p Bool)) _)).choose
lemma STr : Rep (T (Ch q (Ch p Bool))) (ST p q) := (exRep Tsy).choose_spec
lemma STm {c} (h : 0 < c) : (ST p q).m c = Z p q (2 * c) := by rw [STr.m c h, Z, cardC h]
lemma Zstrip {L n} (H : ∀ i, |(ST q r).l i| ≤ L) (h : Even n) (k) : Z (2 * (n + k) + 3) q r ≤ L ^ k * Z (2 * n + 3) q r := by
  rw [← Zc, ← Zc q r (2 * n + 3), Z, Z, cardP, cardP]; /-> ⊢ 1 ⬝ᵥ T (Ch r (Ch q Bool)) ^ (n + k) *ᵥ 1 ≤ L ^ k * 1 ⬝ᵥ T (Ch r (Ch q Bool)) ^ n *ᵥ 1 -/ exact (STr.v 1).le H h k
def Ev (r : ℕ) := r % 4 = 0 ∧ 0 < r
lemma Zmul (h : Ev r) (k) (hk : 0 < k) : Z p q (r * k) ≤ Z r p q ^ k := by
  obtain ⟨k, rfl⟩ := Nat.exists_eq_add_one.2 hk
  --> hk : 0 < k + 1  ⊢ Z p q (r * (k + 1)) ≤ Z r p q ^ (k + 1)
  obtain ⟨c, rfl, a, b⟩ : ∃ c, r = 2 * c ∧ 0 < c ∧ Even c := ⟨r / 2, by grind [Ev]⟩
  --> ⊢ Z p q (2 * c * (k + 1)) ≤ Z (2 * c) p q ^ (k + 1)
  rw [← Zc p q, mul_assoc, ← STm a, ← STm (by positivity)]; /-> ⊢ (ST p q).m (c * (k + 1)) ≤ (ST p q).m c ^ (k + 1) -/ exact Sp.m_mul _ b k
def Zr (X) [Sys X] := ∃ z : X, ∀ x, C z x
lemma Zr.ch (h : Zr Y) (p) : Zr (Ch p Y) := let ⟨z, h⟩ := h; ⟨⟨fun _ => z, fun _ _ _ => h _⟩, fun _ _ => h _⟩
lemma zr (p q) : Zr (Ch q (Ch p Bool)) := (Zr.ch ⟨false, by simp [C]⟩ p).ch q
lemma Z1 : 1 ≤ Z p q r := have := ((zr p q).ch r).nonempty; Nat.one_le_cast.2 Nat.card_pos
lemma Zp : 0 < Z p q r := one_pos.trans_le Z1
lemma Lmul (h : Ev r) (k : ℕ) (hk : 0 < k) : Real.log (Z p q (r * k)) ≤ k * Real.log (Z r p q) := Real.log_pow _ _ ▸ Real.log_le_log Zp (Zmul h k hk)
lemma Sp.le_m (S : Sp) {c} (e : Even c) (i) : S.l i ^ c ≤ S.m c := single_le_sum (fun i _ => e.pow_nonneg (S.l i)) (mem_univ i)
lemma Sp.ab {S : Sp} {c L} (e : Even c) (h : 0 < c) (l : 0 ≤ L) (H : S.m c ≤ L ^ c) (i) : |S.l i| ≤ L := le_of_pow_le_pow_left₀ h.ne' l (by grw [e.pow_abs, S.le_m e, H])
lemma Zmono {s} (a : r / 2 ≤ s / 2) (b : ∀ i j, i < r / 2 → j < r / 2 → ad s i j → ad r i j) : Z r r r ≤ Z s s s := by
  suffices k : ∀ p q, Z p q r ≤ Z s p q by exact (k _ _).trans ((k _ _).trans (k _ _))
  intro p q; rw [← Zc p q s]; obtain ⟨z, h⟩ := zr p q
  --> p q : ℕ;  z : Ch q (Ch p Bool);  h : ∀ (x : Ch q (Ch p Bool)), C z x  ⊢ Z p q r ≤ Z p q s
  refine Nat.cast_le.2 (Nat.card_le_card_of_injective (fun f => ⟨fun i => if h : i < r / 2 then f.1 ⟨i, h⟩ else z, fun i j e => ?_⟩) fun f g e => Subtype.ext (funext fun i => ?_))
  --> f : Ch r (Ch q (Ch p Bool));  i j : Fin (s / 2);  e : ad s ↑i ↑j
  --> ⊢ C ((fun i => if h : ↑i < r / 2 then ↑f ⟨↑i, h⟩ else z) i) ((fun i => if h : ↑i < r / 2 then ↑f ⟨↑i, h⟩ else z) j)
  · dsimp only; split_ifs with c d
    --> c : ↑i < r / 2;  d : ↑j < r / 2  ⊢ C (↑f ⟨↑i, c⟩) (↑f ⟨↑j, d⟩)
    exacts [f.2 _ _ (b _ _ c d e), sy _ _ (h _), h _, h _]
  --> f g : Ch r (Ch q (Ch p Bool))
  --> e : (fun f => ⟨fun i => if h : ↑i < r / 2 then ↑f ⟨↑i, h⟩ else z, ⋯⟩) f = (fun f => ⟨fun i => if h : ↑i < r / 2 then ↑f ⟨↑i, h⟩ else z, ⋯⟩) g
  --> i : Fin (r / 2)  ⊢ ↑f i = ↑g i
  · simpa using congrArg (·.1 (i.castLE a)) e
lemma cntZ (L) : Problem.count L = Z (2 * L + 1) (2 * L + 1) (2 * L + 1) := by
  have n : (2 * L + 1) / 2 = L := by omega
  have a i j : ad (2 * L + 1) i j ↔ (j : ℤ) = i + 1 := by simp [ad]; /-> ⊢ j = i + 1 ↔ ↑j = ↑i + 1 -/ omega
  generalize 2 * L + 1 = p at *; subst n
  --> p : ℕ;  a : ∀ (i j : ℕ), ad p i j ↔ ↑j = ↑i + 1  ⊢ ↑(Problem.count (p / 2)) = Z p p p
  let e (i j k : Fin (p / 2)) : Problem.Site := ![i, j, k]
  have s (x y : Problem.Site) : x = y ↔ x 0 = y 0 ∧ x 1 = y 1 ∧ x 2 = y 2 := by simp [funext_iff, Fin.forall_fin_succ]
  have c x : x ∈ Problem.cube (p / 2) ↔ ∃ i j k, e i j k = x := by
    simp [Problem.cube, Fin.forall_fin_succ, s, e, -exists_and_left, -exists_and_right]
    --> ⊢ (0 ≤ x 0 ∧ x 0 < ↑p / 2) ∧ (0 ≤ x 1 ∧ x 1 < ↑p / 2) ∧ 0 ≤ x 2 ∧ x 2 < ↑p / 2 ↔ ∃ i j k, ↑↑i = x 0 ∧ ↑↑j = x 1 ∧ ↑↑k = x 2
    exact ⟨fun h => ⟨⟨(x 0).toNat, by omega⟩, ⟨(x 1).toNat, by omega⟩, ⟨(x 2).toNat, by omega⟩, by simp [h]⟩, by rintro ⟨i, j, k, h⟩; /-> i j k : Fin (p / 2);  h : ↑↑i = x 0 ∧ ↑↑j = x 1 ∧ ↑↑k = x 2  ⊢ (0 ≤ x 0 ∧ x 0 < ↑p / 2) ∧ (0 ≤ x 1 ∧ x 1 < ↑p / 2) ∧ 0 ≤ x 2 ∧ x 2 < ↑p / 2 -/ omega⟩
  let F (f : Ch p (Ch p (Ch p Bool))) := {x ∈ Problem.cube (p / 2) | ∃ i j k, e i j k = x ∧ ((f.1 i).1 j).1 k}
  have m f i j k : e i j k ∈ F f ↔ ((f.1 i).1 j).1 k := by simp [F, c, e, Fin.val_inj, and_assoc]
  rw [Z, Nat.card_eq_fintype_card, Nat.cast_inj]; symm
  --> ⊢ Fintype.card (Ch p (Ch p (Ch p Bool))) = Problem.count (p / 2)
  refine card_bij (fun f _ => F f) (fun f _ => mem_filter.2 ⟨by simp [F], fun x h d g => ?_⟩) (fun f _ g _ h => ?_) fun S h => ?_
  --> f : Ch p (Ch p (Ch p Bool));  x✝ : f ∈ univ;  x : Problem.Site;  h : x ∈ F f;  d : Fin 3
  --> g : x + Pi.single d 1 ∈ F f  ⊢ False
  · obtain ⟨i, j, k, rfl, h⟩ := (mem_filter.1 h).2
    --> i j k : Fin (p / 2);  h✝ : ↑(↑(↑f i) j) k = true;  h : e i j k ∈ F f
    --> g : e i j k + Pi.single d 1 ∈ F f
    obtain ⟨u, v, w, t, g⟩ := (mem_filter.1 g).2
    --> u v w : Fin (p / 2);  t : e u v w = e i j k + Pi.single d 1;  g : ↑(↑(↑f u) v) w = true
    rw [s] at t
    --> t : e u v w 0 = (e i j k + Pi.single d 1) 0 ∧ e u v w 1 = (e i j k + Pi.single d 1) 1 ∧ e u v w 2 = (e i j k + Pi.single d 1) 2
    fin_cases d <;> simp [e, ← a, Fin.val_inj] at t
    --> g : e i j k + Pi.single ((fun i => i) ⟨0, ⋯⟩) 1 ∈ F f;  t : ad p ↑i ↑u ∧ v = j ∧ w = k
    exacts [f.2 i u t.1 j k (by grind only), (f.1 i).2 j v t.2.1 k (by grind only), ((f.1 i).1 j).2 k w t.2.2 (by grind only)]
  --> f : Ch p (Ch p (Ch p Bool));  x✝¹ : f ∈ univ;  g : Ch p (Ch p (Ch p Bool));  x✝ : g ∈ univ
  --> h : F f = F g  ⊢ f = g
  · ext i j k; /-> i j k : Fin (p / 2)  ⊢ ↑(↑(↑f i) j) k = ↑(↑(↑g i) j) k -/ rw [Bool.eq_iff_iff, ← m, ← m, h]
  --> S : Finset Problem.Site;  h : S ∈ filter Problem.Independent (Problem.cube (p / 2)).powerset
  --> ⊢ ∃ a, ∃ (_ : a ∈ univ), F a = S
  obtain ⟨h, g⟩ := mem_filter.1 h
  --> h : S ∈ (Problem.cube (p / 2)).powerset;  g : Problem.Independent S
  have t d {x y} (e : y = x + Pi.single d 1) : C (decide (x ∈ S)) (decide (y ∈ S)) := by simpa [C, e] using fun h => g x h d
  refine ⟨⟨fun i => ⟨fun j => ⟨fun k => e i j k ∈ S, fun _ _ h => t 2 ?_⟩, fun _ _ h _ => t 1 ?_⟩, fun _ _ h _ _ => t 0 ?_⟩, mem_univ _, ?_⟩
  --> i j x✝¹ x✝ : Fin (p / 2);  h : ad p ↑x✝¹ ↑x✝  ⊢ e i j x✝ = e i j x✝¹ + Pi.single 2 1
  iterate 3 rw [s]; simp [e, (a _ _).1 h]
  --> ⊢ F ⟨fun i => ⟨fun j => ⟨fun k => decide (e i j k ∈ S), ⋯⟩, ⋯⟩, ⋯⟩ = S
  ext x; have := mem_of_subset (a := x) (mem_powerset.1 h); simp only [F, mem_filter, c] at this ⊢; clear * - this; /-> x : Problem.Site;  this : x ∈ S → ∃ i j k, e i j k = x  ⊢ ((∃ i j k, e i j k = x) ∧ ∃ i j k, e i j k = x ∧ decide (e i j k ∈ S) = true) ↔ x ∈ S -/ grind
def sq3 (L : ℕ) := Real.log (Problem.count L) / (L : ℝ) ^ 3
lemma evU {U} (a : Ev p) (b : Ev q) (c : Ev r) (h : 8 * Real.log (Z p q r) / (p * q * r) < U) : ∀ᶠ L in atTop, sq3 L ≤ U := by
  have := a.2; have := b.2; have := c.2
  --> this✝¹ : 0 < p;  this✝ : 0 < q;  this : 0 < r
  let N := p * q * r
  have t := (((tendsto_const_div_atTop_nhds_zero_nat (N : ℝ)).const_add 1).pow 3).mul_const (8 * Real.log (Z p q r) / N)
  --> t : Tendsto (fun x => (1 + ↑N / ↑x) ^ 3 * (8 * Real.log (Z p q r) / ↑N)) atTop (nhds ((1 + 0) ^ 3 * (8 * Real.log (Z p q r) / ↑N)))
  filter_upwards [t.eventually_le_const (u := U) (by simpa [N] using h), eventually_gt_atTop 0] with L h l
  --> L : ℕ;  h : (1 + ↑N / ↑L) ^ 3 * (8 * Real.log (Z p q r) / ↑N) ≤ U;  l : 0 < L
  obtain ⟨k, _, u, v⟩ : ∃ k, 0 < k ∧ L < N * k ∧ N * k ≤ L + N := ⟨_, Nat.succ_pos _, Nat.lt_mul_div_succ L (by positivity), by simp [mul_add, Nat.mul_div_le]⟩
  have z : Problem.count L ≤ Z (p * (2 * q * r * k)) (q * (2 * p * r * k)) (r * (2 * p * q * k)) := by
    rw [cntZ]; refine (Zmono (s := 2 * (N * k)) (by omega) fun i j _ _ => ?_).trans_eq (by congr 1 <;> ring)
    --> i j : ℕ;  x✝¹ : i < (2 * L + 1) / 2;  x✝ : j < (2 * L + 1) / 2
    --> ⊢ ad (2 * (N * k)) i j → ad (2 * L + 1) i j
    simp [ad, Nat.mod_eq_of_lt (show i + 1 < N * k by omega)]
  have := Real.log_nonneg (@Z1 p q r)
  --> this : 0 ≤ Real.log (Z p q r)
  rify at v
  --> v : ↑N * ↑k ≤ ↑L + ↑N
  grw [← h, sq3, Real.log_le_log (cntZ L ▸ Zp) z, Lmul c, Lmul b, Lmul a, one_add_div, ← v]
  --> ⊢ ↑(2 * p * q * k) * (↑(2 * p * r * k) * (↑(2 * q * r * k) * Real.log (Z p q r))) / ↑L ^ 3 ≤ (↑N * ↑k / ↑L) ^ 3 * (8 * Real.log (Z p q r) / ↑N)
  · apply le_of_eq; simp [N]; field_simp; /-> ⊢ 2 ^ 3 * Real.log (Z p q r) = Real.log (Z p q r) * 8 -/ ring
  --> ⊢ ↑L ≠ 0
  all_goals positivity
lemma upB {U} (a : Ev p) (b : Ev q) (c : Ev r) (h : 8 * Real.log (Z p q r) / (p * q * r) < U) : value ≤ U :=
  limsup_le_of_le (isCoboundedUnder_le_of_le _ (x := 0) fun _ => by positivity) (evU a b c h)
lemma loB {n} {x : ℝ} (a : Even n) (b : Ev q) (c : Ev r) (h : ∀ᶠ M : ℕ in atTop, Even M → M * M * x ≤ Real.log (Z (2 * (n + 1) + 3) (2 * M) (2 * M))) : x - 4 * Real.log (Z (2 * n + 3) q r) / (q * r) ≤ value := by
  have e : Ev 4 := by simp [Ev]
  refine le_limsup_of_frequently_le (frequently_atTop.2 fun l => ?_) ⟨_, evU e e e (lt_add_one _)⟩
  --> l : ℕ
  --> ⊢ ∃ b, l ≤ b ∧ x - 4 * Real.log (Z (2 * n + 3) q r) / (↑q * ↑r) ≤ Real.log ↑(Problem.count b) / ↑b ^ 3
  obtain ⟨m, h⟩ := eventually_atTop.1 h
  --> m : ℕ;  h : ∀ (b : ℕ), m ≤ b → Even b → ↑b * ↑b * x ≤ Real.log (Z (2 * (n + 1) + 3) (2 * b) (2 * b))
  have := b.2; have := c.2
  --> this✝ : 0 < q;  this : 0 < r
  have := Nat.le_mul_of_pos_left (l + m + 1) (mul_pos b.2 c.2)
  --> this : l + m + 1 ≤ q * r * (l + m + 1)
  have e : Even (q * r * (l + m + 1)) := by have := b.1; simp [Nat.even_mul]; /-> this : q % 4 = 0  ⊢ (Even q ∨ Even r) ∨ Even (l + m + 1) -/ grind
  generalize hM : q * r * (l + m + 1) = M at *
  --> M : ℕ;  hM : q * r * (l + m + 1) = M;  this : l + m + 1 ≤ M;  e : Even M
  have m0 : 0 < M := by omega
  refine ⟨M, by omega, ?_⟩
  --> ⊢ x - 4 * Real.log (Z (2 * n + 3) q r) / (↑q * ↑r) ≤ Real.log ↑(Problem.count M) / ↑M ^ 3
  have z : (ST (2 * M) (2 * M)).m M ≤ Real.exp (Real.log (Problem.count M) / M) ^ M := by
    rw [STm m0, ← Real.exp_nat_mul, mul_div_cancel₀ _ (by positivity), cntZ, Real.exp_log Zp]
    --> ⊢ Z (2 * M) (2 * M) (2 * M) ≤ Z (2 * M + 1) (2 * M + 1) (2 * M + 1)
    exact Zmono (by omega) (by simp +contextual [ad]; rintro _ _ _ h rfl; /-> a✝ : i✝ < M;  h : i✝ + 1 < M  ⊢ i✝ + 1 = (i✝ + 1) % M -/ rw [Nat.mod_eq_of_lt h])
  have h := (h M (by omega) e).trans (Real.log_le_log Zp (Zstrip (Sp.ab e m0 (by positivity) z) a 1))
  --> h : ↑M * ↑M * x ≤ Real.log (Real.exp (Real.log ↑(Problem.count M) / ↑M) ^ 1 * Z (2 * n + 3) (2 * M) (2 * M))
  have : Real.log (Z (2 * n + 3) (q * (2 * r * (l + m + 1))) (r * (2 * q * (l + m + 1)))) ≤ M * M * (4 * Real.log (Z (2 * n + 3) q r) / (q * r)) := by
    grw [Lmul c _ (by positivity), Lmul b _ (by positivity), Zc, ← hM]; apply le_of_eq; push_cast; field_simp; /-> ⊢ 2 ^ 2 * Real.log (Z (2 * n + 3) q r) = Real.log (Z (2 * n + 3) q r) * 4 -/ ring
  rw [show q * _ = 2 * M by linarith, show r * _ = 2 * M by linarith] at this
  --> this : Real.log (Z (2 * n + 3) (2 * M) (2 * M)) ≤ ↑M * ↑M * (4 * Real.log (Z (2 * n + 3) q r) / (↑q * ↑r))
  grw [pow_one, Real.log_mul (by positivity) Zp.ne', Real.log_exp, this, ← sub_le_iff_le_add, le_div_iff₀ (by positivity)] at h
  --> h : (↑M * ↑M * x - ↑M * ↑M * (4 * Real.log (Z (2 * n + 3) q r) / (↑q * ↑r))) * ↑M ≤ Real.log ↑(Problem.count M)
  rw [le_div_iff₀ (by positivity)]; /-> ⊢ (x - 4 * Real.log (Z (2 * n + 3) q r) / (↑q * ↑r)) * ↑M ^ 3 ≤ Real.log ↑(Problem.count M) -/ linarith
variable (A : Matrix K K ℝ) (ρ : K → X) (m : X → K → Prop)
abbrev I2 := {x : X × K × K // m x.1 x.2.1 ∧ m x.1 x.2.2}
abbrev I1 := {x : K × K // C (ρ x.1) (ρ x.2)}
def AA (x y : K × K) := A x.1 y.1 * A x.2 y.2
def E2 : Matrix (I2 m) (I2 m) ℝ := of fun x y => T X x.1.1 y.1.1 * AA A x.1.2 y.1.2
def E1 : Matrix (I1 ρ) (I1 ρ) ℝ := of fun x y => AA A x.1 y.1
lemma wtM {K L : Type} {n} (M : K → K → ℝ) (N : L → L → ℝ) (f : Fin n → K) (g) : wt p (fun x y : K × L => M x.1 y.1 * N x.2 y.2) (fun i => (f i, g i)) = wt p M f * wt p N g := by simp only [wt, ← prod_mul_distrib, ite_mul_ite, one_mul]
lemma prS {K L : Type} [Fintype K] [Fintype L] {n} (F : (Fin n → K × L) → ℝ) : ∑ f, F f = ∑ f : Fin n → K, ∑ g : Fin n → L, F fun i => (f i, g i) := by
  rw [← (Equiv.arrowProdEquivProdArrow _ _ _).symm.sum_comp, Fintype.sum_prod_type]; rfl
lemma subT (P : K → Prop) {_ : Fintype (Subtype P)} (M : K → K → ℝ) {b} (h : 0 < b) : ((of fun x y : Subtype P => M x y) ^ b).trace = ∑ f : Fin (2 * b / 2) → K, if ∀ i, P (f i) then wt (2 * b) M f else 0 := by
  rw [← cycS (n := 2 * b / 2) _ h (by omega), ← @subS _ _ _ inferInstance, ← Equiv.subtypePiEquivPi.sum_comp]; /-> ⊢ ∑ i, wt (2 * b) (of fun x y => M ↑x ↑y) (Equiv.subtypePiEquivPi i) = ∑ x, wt (2 * b) M ↑x -/ rfl
def psi (p) (s : Fin (p / 2) → X) := ∑ f : Fin (p / 2) → K, if ∀ i, m (s i) (f i) then wt p A f else 0
lemma psi2 {b} (h : 0 < b) : (E2 A m ^ b).trace = ∑ s : Ch (2 * b) X, psi A m _ s.1 * psi A m _ s.1 := by
  rw [chS fun s => psi A m _ s * psi A m _ s, E2, subT _ (fun x y : X × K × K => T X x.1 y.1 * AA A x.2 y.2) h]
  --> ⊢ (∑ f, if ∀ (i : Fin (2 * b / 2)), m (f i).1 (f i).2.1 ∧ m (f i).1 (f i).2.2 then wt (2 * b) (fun x y => T X x.1 y.1 * AA A x.2 y.2) f else 0) = ∑ f, wt (2 * b) (T X) f * (psi A m (2 * b) f * psi A m (2 * b) f)
  simp only [prS, wtM (T X) (AA A), psi, sum_mul_sum]; unfold AA; simp only [wtM A A, mul_sum, forall_and]
  --> ⊢ (∑ x, ∑ x_1, ∑ x_2, if (∀ (x_3 : Fin (2 * b / 2)), m (x x_3) (x_1 x_3)) ∧ ∀ (x_3 : Fin (2 * b / 2)), m (x x_3) (x_2 x_3) then (wt (2 * b) (T X) fun i => x i) * (wt (2 * b) A x_1 * wt (2 * b) A x_2) else 0) = ∑ x, ∑ x_1, ∑ i, wt (2 * b) (T X) x * ((if ∀ (i : Fin (2 * b / 2)), m (x i) (x_1 i) then wt (2 * b) A x_1 else 0) * if ∀ (i_1 : Fin (2 * b / 2)), m (x i_1) (i i_1) then wt (2 * b) A i else 0)
  congr! 3; grind
lemma mps (m2 : X → K → Prop) (h0 : ∀ s i, m s i ↔ s = ρ i) (h2 : ∀ s i, m2 s i ↔ C s (ρ i)) (hA : ∀ i j, ¬C (ρ i) (ρ j) → A i j = 0) (e : Iso X (Ch p Bool)) {b} (h : 0 < b) : ∃ μ, (ST p (2 * b)).V μ ∧ μ 0 = (E2 A m ^ b).trace ∧ μ 1 = (E1 A ρ ^ b).trace ∧ μ 2 = (E2 A m2 ^ b).trace := by
  let E : Iso (Ch (2 * b) X) _ := chI e
  have t x y : T _ (E x) (E y) = T _ x y := if_congr E.2 rfl rfl
  --> t : ∀ (x y : Ch (2 * b) X), T (Ch (2 * b) (Ch p Bool)) (E x) (E y) = T (Ch (2 * b) X) x y
  have k (F : _ → ℝ) : ∑ s : Ch (2 * b) X, F s.1 * psi A m _ s.1 = ∑ f, F (ρ ∘ f) * wt (2 * b) A f := by
    rw [chS fun s => F s * psi A _ _ s]; simp only [psi, mul_sum, h0, ← funext_iff]; rw [sum_comm]
    --> ⊢ ∑ y, ∑ x, wt (2 * b) (T X) x * (F x * if x = fun x => ρ (y x) then wt (2 * b) A y else 0) = ∑ f, F (ρ ∘ f) * wt (2 * b) A f
    congr! 1 with f; simp [wtT, Function.comp_def]
    --> f : Fin (2 * b / 2) → K;  a✝ : f ∈ univ
    --> ⊢ ∀ (x x_1 : Fin (2 * b / 2)), ad (2 * b) ↑x ↑x_1 → ¬C (ρ (f x)) (ρ (f x_1)) → (F fun x => ρ (f x)) = 0 ∨ wt (2 * b) A f = 0
    exact fun i j a c => .inr (prod_eq_zero (mem_univ i) (prod_eq_zero (mem_univ j) (by simp [a, hA _ _ c])))
  --> k : ∀ (F : (Fin (2 * b / 2) → X) → ℝ), ∑ s, F ↑s * psi A m (2 * b) ↑s = ∑ f, F (ρ ∘ f) * wt (2 * b) A f
  have l (s : Ch (2 * b) X) : ∑ u, T _ s u * psi A m _ u.1 = psi A m2 _ s.1 := by
    convert k fun u => if ∀ i, C (s.1 i) (u i) then 1 else 0
    --> a✝ : x✝ ∈ univ  ⊢ T (Ch (2 * b) X) s x✝ = if ∀ (i : Fin (2 * b / 2)), C (↑s i) (↑x✝ i) then 1 else 0
    · simp [T, C]
    --> ⊢ psi A m2 (2 * b) ↑s = ∑ f, (if ∀ (i : Fin (2 * b / 2)), C (↑s i) ((ρ ∘ f) i) then 1 else 0) * wt (2 * b) A f
    · simp [psi, h2]
  --> l : ∀ (s : Ch (2 * b) X), ∑ u, T (Ch (2 * b) X) s u * psi A m (2 * b) ↑u = psi A m2 (2 * b) ↑s
  refine ⟨_, STr.v fun s => psi A m _ (E.symm s).1, ?_, ?_, ?_⟩
  --> ⊢ ((fun s => psi A m (2 * b) ↑((RelIso.symm E) s)) ⬝ᵥ T (Ch (2 * b) (Ch p Bool)) ^ 0 *ᵥ fun s => psi A m (2 * b) ↑((RelIso.symm E) s)) = (E2 A m ^ b).trace
  · simp [psi2 _ _ h, dotProduct, ← E.1.sum_comp]
  --> ⊢ ((fun s => psi A m (2 * b) ↑((RelIso.symm E) s)) ⬝ᵥ T (Ch (2 * b) (Ch p Bool)) ^ 1 *ᵥ fun s => psi A m (2 * b) ↑((RelIso.symm E) s)) = (E1 A ρ ^ b).trace
  · rw [dotProduct_comm, E1, subT _ (AA A) h]
    --> ⊢ ((T (Ch (2 * b) (Ch p Bool)) ^ 1 *ᵥ …) ⬝ᵥ fun s => psi A m (2 * b) ↑((RelIso.symm E) s)) = ∑ f, if ∀ (i : Fin (2 * b / 2)), C (ρ (f i).1) (ρ (f i).2) then wt (2 * b) (AA A) f else 0
    simp [dotProduct, mulVec, ← E.1.sum_comp, t, l, k (psi _ _ _), prS]
    --> ⊢ ∑ f, psi A m2 (2 * b) (ρ ∘ f) * wt (2 * b) A f = ∑ x, ∑ x_1, if ∀ (i : Fin (2 * b / 2)), C (ρ (x i)) (ρ (x_1 i)) then wt (2 * b) (AA A) fun i => (x i, x_1 i) else 0
    unfold AA; simp only [psi, wtM A A, sum_mul]; congr! 2; /-> x✝¹ : Fin (2 * b / 2) → K;  a✝¹ : x✝¹ ∈ univ;  x✝ : Fin (2 * b / 2) → K;  a✝ : x✝ ∈ univ  ⊢ (if ∀ (i : Fin (2 * b / 2)), m2 ((ρ ∘ x✝¹) i) (x✝ i) then wt (2 * b) A x✝ else 0) * wt (2 * b) A x✝¹ = if ∀ (i : Fin (2 * b / 2)), C (ρ (x✝¹ i)) (ρ (x✝ i)) then wt (2 * b) A x✝¹ * wt (2 * b) A x✝ else 0 -/ simp [mul_comm, h2]
  --> ⊢ ((fun s => psi A m (2 * b) ↑((RelIso.symm E) s)) ⬝ᵥ T (Ch (2 * b) (Ch p Bool)) ^ 2 *ᵥ fun s => psi A m (2 * b) ↑((RelIso.symm E) s)) = (E2 A m2 ^ b).trace
  · rw [sq, ← mulVec_mulVec, dotProduct_mulVec, ← mulVec_transpose, show (T _)ᵀ = T _ from Matrix.ext Tsy]
    --> ⊢ ((T (Ch (2 * b) (Ch p Bool)) *ᵥ …) ⬝ᵥ T (Ch (2 * b) (Ch p Bool)) *ᵥ fun s => psi A m (2 * b) ↑((RelIso.symm E) s)) = (E2 A m2 ^ b).trace
    simp [psi2 _ _ h, dotProduct, mulVec, ← E.1.sum_comp, t, l]
end HC

end
end

section -- H.Co


open Matrix Finset Classical Numerics
noncomputable section
namespace HC
open Sys
abbrev X (v) := Fin (nR v)
abbrev K (v) := Fin (nD v)
variable {v k : ℕ}
instance sysX : Sys (X v) := ⟨fun r s => cp v r s = 1, by simp [cp, mul_comm]⟩
lemma cpE (r s : X v) : cp v r s = if C r s then 1 else 0 := by simp only [C, cp]; /-> ⊢ (if ↑r < nR v ∧ ↑s < nR v ∧ ∑ i ∈ range (nS v), bit (Numerics.val v ↑r) i * bit (Numerics.val v ↑s) i = 0 then 1 else 0) = if (if ↑r < nR v ∧ ↑s < nR v ∧ ∑ i ∈ range (nS v), bit (Numerics.val v ↑r) i * bit (Numerics.val v ↑s) i = 0 then 1 else 0) = 1 then 1 else 0 -/ split <;> simp
lemma bitE (m i) : bit m i = (m.testBit i).toNat := (Nat.toNat_testBit _ _).symm
lemma iso (H : Facts) (l : v < nV) : Nonempty (Iso (X v) (Ch (gq v) (Ch (gp v) Bool))) := by
  obtain ⟨a, b⟩ := H.1 v l
  --> a : ∀ m < 2 ^ nS v, bad v m ≠ 0 ∨ idx v m < nR v ∧ Numerics.val v (idx v m) = m
  --> b : ∀ r < nR v, Numerics.val v r < 2 ^ nS v ∧ bad v (Numerics.val v r) = 0 ∧ idx v (Numerics.val v r) = r
  let e : Fin (gp v / 2) × Fin (gq v / 2) ≃ Fin (nS v) := finProdFinEquiv
  have d x : e x / (gq v / 2) = x.1 ∧ e x % (gq v / 2) = x.2 := ⟨congrArg (·.1.1) (e.3 x), congrArg (·.2.1) (e.3 x)⟩
  clear_value e
  have z (m n i j) : bit m i * bit n j = 0 ↔ C (m.testBit i) (n.testBit j) := by simp [bitE, C, or_iff_not_imp_left]
  have B m : bad v m = 0 ↔ ∀ i j k l, ad (gp v) (Fin.val i) (Fin.val k) ∧ j = l ∨ i = k ∧ ad (gq v) (Fin.val j) (Fin.val l) → C (m.testBit (e (i, j))) (m.testBit (e (k, l))) := by
    have p p i j : adj p i j = 1 ↔ ad p i j := by simp [adj, ad]
    simp [bad, sum_range, ← e.sum_comp, ed, d, p, Fin.val_inj, z, -mul_eq_zero, or_iff_not_imp_left]
  have c (r : X v) := (B _).1 (b r r.2).2.1
  --> c : ∀ (r : X v) (i : Fin (gp v / 2)) (j : Fin (gq v / 2)) (k : Fin (gp v / 2)) (l : Fin (gq v / 2)), ad (gp v) ↑i ↑k ∧ j = l ∨ i = k ∧ ad (gq v) ↑j ↑l → C ((Numerics.val v ↑r).testBit ↑(e (i, j))) ((Numerics.val v ↑r).testBit ↑(e (k, l)))
  refine ⟨.ofBijective (fun r => ⟨fun j => ⟨fun i => (Numerics.val v r).testBit (e (i, j)), fun _ _ h => c r _ _ _ _ (.inl ⟨h, rfl⟩)⟩, fun _ _ h _ => c r _ _ _ _ (.inr ⟨rfl, h⟩)⟩) ⟨fun r s h => Fin.ext ?_, fun f => ?_⟩, @fun r s => ?_⟩
  --> r s : X v
  --> h : (fun r => ⟨fun j => ⟨fun i => (Numerics.val v ↑r).testBit ↑(e (i, j)), ⋯⟩, ⋯⟩) r = (fun r => ⟨fun j => ⟨fun i => (Numerics.val v ↑r).testBit ↑(e (i, j)), ⋯⟩, ⋯⟩) s
  --> ⊢ ↑r = ↑s
  · rw [← (b r r.2).2.2, ← (b s s.2).2.2, ← Nat.mod_eq_of_lt (b r r.2).1, ← Nat.mod_eq_of_lt (b s s.2).1]
    --> ⊢ idx v (Numerics.val v ↑r % 2 ^ nS v) = idx v (Numerics.val v ↑s % 2 ^ nS v)
    refine congrArg _ (Nat.eq_of_testBit_eq fun i => ?_)
    --> i : ℕ  ⊢ (Numerics.val v ↑r % 2 ^ nS v).testBit i = (Numerics.val v ↑s % 2 ^ nS v).testBit i
    by_cases t : i < nS v <;> simp [t]
    --> t : i < nS v  ⊢ (Numerics.val v ↑r).testBit i = (Numerics.val v ↑s).testBit i
    simpa using congrArg (fun f => (f.1 (e.symm ⟨i, t⟩).2).1 (e.symm ⟨i, t⟩).1) h
  --> f : Ch (gq v) (Ch (gp v) Bool)
  --> ⊢ ∃ a, (fun r => ⟨fun j => ⟨fun i => (Numerics.val v ↑r).testBit ↑(e (i, j)), ⋯⟩, ⋯⟩) a = f
  · obtain ⟨p, q⟩ := (a _ (Nat.ofBits_lt_two_pow fun i => (f.1 (e.symm i).2).1 (e.symm i).1)).resolve_left <| not_not.2 <| (B _).2 <| by
      --> ⊢ ∀ (i : Fin (gp v / 2)) (j : Fin (gq v / 2)) (k : Fin (gp v / 2)) (l : Fin (gq v / 2)), ad (gp v) ↑i ↑k ∧ j = l ∨ i = k ∧ ad (gq v) ↑j ↑l → C ((Nat.ofBits fun i => ↑(↑f (e.symm i).2) (e.symm i).1).testBit ↑(e (i, j))) ((Nat.ofBits fun i => ↑(↑f (e.symm i).2) (e.symm i).1).testBit ↑(e (k, l)))
      rintro i j k l (⟨h, rfl⟩ | ⟨rfl, h⟩) <;> simp; /-> i : Fin (gp v / 2);  j : Fin (gq v / 2);  k : Fin (gp v / 2);  h : ad (gp v) ↑i ↑k  ⊢ C (↑(↑f j) i) (↑(↑f j) k) -/ exacts [(f.1 _).2 _ _ h, f.2 _ _ h _]
    --> p : idx v (Nat.ofBits fun i => ↑(↑f (e.symm i).2) (e.symm i).1) < nR v
    --> q : Numerics.val v (idx v (Nat.ofBits fun i => ↑(↑f (e.symm i).2) (e.symm i).1)) = Nat.ofBits fun i => ↑(↑f (e.symm i).2) (e.symm i).1
    exact ⟨⟨_, p⟩, by ext; /-> x✝¹ : Fin (gq v / 2);  x✝ : Fin (gp v / 2)  ⊢ ↑(↑(… ⟨idx v (Nat.ofBits fun i => ↑(↑f (e.symm i).2) (e.symm i).1), p⟩) x✝¹) x✝ = ↑(↑f x✝¹) x✝ -/ simp [q]⟩
  --> r s : X v
  --> ⊢ C ((Equiv.ofBijective (fun r => ⟨fun j => ⟨fun i => (Numerics.val v ↑r).testBit ↑(e (i, j)), ⋯⟩, ⋯⟩) ⋯) r) ((Equiv.ofBijective (fun r => ⟨fun j => ⟨fun i => (Numerics.val v ↑r).testBit ↑(e (i, j)), ⋯⟩, ⋯⟩) ⋯) s) ↔ C r s
  · change (∀ _ _, _) ↔ cp v r s = 1
    --> ⊢ (∀ (x : Fin (gq v / 2)) (x_1 : Fin (gp v / 2)), C (↑(↑… x) x_1) (↑(↑… x) x_1)) ↔ cp v ↑r ↑s = 1
    simp [cp, sum_range, ← e.sum_comp, z, -mul_eq_zero]; /-> ⊢ … ↔ ∀ (a : Fin (gp v / 2)) (b : Fin (gq v / 2)), C ((Numerics.val v ↑r).testBit ↑(e (a, b))) ((Numerics.val v ↑s).testBit ↑(e (a, b))) -/ exact forall_comm
lemma baseE (H : Facts) {w n m} (l : nL + w < nV) (u : max n m < cm (nL + w)) (a : n = 1 ∨ n = 2 ∨ n = 3 ∨ n = 5) (b : m = 1 ∨ m = 2 ∨ m = 3 ∨ m = 5) : Tr w n m = Z (gp (nL + w)) (gq (nL + w)) (2 * (n + m)) := by
  have p n m r s : ∑ t, (T (X (nL + w)) ^ n) r t * (T _ ^ m) s t = (T _ ^ (n + m : ℕ)) r s := by
    rw [pow_add, mul_apply]; congr! 2; /-> a✝ : x✝ ∈ univ  ⊢ (T (X (nL + w)) ^ m) s x✝ = (T (X (nL + w)) ^ m) x✝ s -/ exact ((IsSymm.ext Tsy).pow m).apply _ _
  --> p : ∀ (n m : ℕ) (r s : X (nL + w)), ∑ t, (T (X (nL + w)) ^ n) r t * (T (X (nL + w)) ^ m) s t = (T (X (nL + w)) ^ (n + m)) r s
  have c1 (r s : X (nL + w)) : cp (nL + w) r s = (T _ ^ 1) r s := by simp [cpE, T]
  --> c1 : ∀ (r s : X (nL + w)), ↑(cp (nL + w) ↑r ↑s) = (T (X (nL + w)) ^ 1) r s
  have i (r s : X (nL + w)) x : (if cp (nL + w) r s = 1 then x else 0) = x * cp (nL + w) r s := by simp [cpE]
  have c n (a : n = 1 ∨ n = 2 ∨ n = 3 ∨ n = 5) (u : n < cm (nL + w)) (r s : X (nL + w)) : cpn w n r s = (T _ ^ n) r s := by
    have q := p 1 1; rw [pow_one] at q
    --> q : ∀ (r s : X (nL + w)), ∑ t, T (X (nL + w)) r t * T (X (nL + w)) s t = (T (X (nL + w)) ^ (1 + 1)) r s
    rcases a with rfl | rfl | rfl | rfl <;> simp [cpn, cp2, cp3, cp5, sum_range, i, c1, p, q, u, show ∀ r s, ∑ t, (T (X (nL + w)) ^ 2) r t * T _ s t = (T _ ^ 3) r s by simpa using p 2 1]; /-> u : 5 < cm (nL + w)  ⊢ cm (nL + w) ≤ 3 → 0 = (T (X (nL + w)) ^ 5) r s -/ omega
  --> c : ∀ (n : ℕ), n = 1 ∨ n = 2 ∨ n = 3 ∨ n = 5 → n < cm (nL + w) → ∀ (r s : X (nL + w)), ↑(cpn w n ↑r ↑s) = (T (X (nL + w)) ^ n) r s
  rw [Z, ← Nat.card_congr (chI (iso H l).some).1, cardC (by omega)]
  --> ⊢ Tr w n m = (T (X (nL + w)) ^ (n + m)).trace
  simp only [Tr, sum_range, c _ a (by omega), c _ b (by omega), p]; /-> ⊢ ∑ x, (T (X (nL + w)) ^ (n + m)) x x = (T (X (nL + w)) ^ (n + m)).trace -/ rfl
class Lev (v : ℕ) : Prop where
  H : Facts
  l : v < nL
variable [L : Lev v] (x y : K v) (r s : X v)
def f2 := L.H.2.1 v L.l
def f3 := L.H.2.2.1 v L.l x x.2
def f4 := L.H.2.2.2.1 v L.l r r.2
def f6 (h : k < 7) := L.H.2.2.2.2.2.1 v L.l k h x x.2
def f7 (h : ph v x = 0) := (L.H.2.2.2.2.2.2.1 v L.l x x.2).neg_resolve_left h
def π : K v := ⟨_, (f3 x).1⟩
def ρ : X v := ⟨_, (f3 x).2.1⟩
def ro : X v ≃ X v := .ofBijective (fun r => ⟨_, (f4 r).1⟩) <| Finite.injective_iff_bijective.1 fun r s h => Fin.ext <| ((f4 r).2.2.2 s s.2).1.neg_resolve_left (congrArg Fin.val h)
@[simp] lemma roC : C (ro r) (ro s) ↔ C r s := Eq.congr_left ((f4 r).2.2.2 s s.2).2
@[simp] lemma sh0 : sh v 0 x = x := (f3 x).2.2.1
def f3' := (f3 x).2.2.2.2.2
@[simp] lemma ρπ : ρ (π x) = ro (ρ x) := Fin.ext (f3' x).2.2.1
lemma rwE : rw v x = ρ x := rfl
lemma shI {g} (h : g ≤ nG v) : sh v g x = (π^[g] x).1 := by
  induction' g with g ih; /-> h : 0 ≤ nG v  ⊢ sh v 0 ↑x = ↑(π^[0] x) -/ simp
  --> ih : g ≤ nG v → sh v g ↑x = ↑(π^[g] x);  h : g + 1 ≤ nG v  ⊢ sh v (g + 1) ↑x = ↑(π^[g + 1] x)
  rw [(f3 x).2.2.2.2.1 g h, ih (by omega), Function.iterate_succ_apply']; /-> ⊢ sh v 1 ↑(π^[g] x) = ↑(π (π^[g] x)) -/ rfl
lemma cyc : Cyc (nG v) (@π v _) := ⟨f2.1.ne', funext fun x => Fin.ext ((shI x le_rfl).symm.trans (f3 x).2.2.2.1)⟩
lemma shJ (x) : sh v (ph v x) y = (π^[ph v x] y).1 := shI y (Nat.mod_lt _ f2.1).le
lemma shP : sh v (ph v (π x)) (π y) = sh v (ph v x) y := by
  rw [shJ, shJ, ← (f3' x).2.1, Function.IsPeriodicPt.iterate_mod_apply (congrFun cyc.2 y)]; /-> ⊢ ↑(π^[ph v ↑(π x)] (π y)) = ↑(π^[ph v (sh v 1 ↑x) + 1] y) -/ rfl
lemma orbP : orb v (π x) = orb v x := (f3' x).1
lemma red {P : K v → K v → Prop} (a : ∀ x y, P (π x) (π y) → P x y) (b : ∀ x y : K v, ph v x = 0 → P x y) : ∀ x y, P x y := by
  have this (n : ℕ) : ∀ x y, P (π^[n] x) (π^[n] y) → P x y := Nat.rec (t := n) (fun _ _ => id) fun _ i _ _ h => a _ _ (i _ _ h)
  exact fun x y => this (ph v x) _ _ (b _ _ (shJ x x ▸ (f3' x).2.2.2.1))
lemma sumP (F : K v → ℝ) : ∑ x, F x = ∑ x, F (π x) := (cyc.bij.sum_comp F).symm
lemma sumR (F : K v → K v → ℝ) (h : ∀ x y, F (π x) (π y) = F x y) : ∑ x, ∑ y, F x y = nG v * ∑ x : K v, if ph v x = 0 then ∑ y, F x y else 0 := by
  have e n x : ∑ y, F (π^[n] x) y = ∑ y, F x y := by
    induction' n with n ih; /-> ⊢ ∑ y, F (π^[0] x) y = ∑ y, F x y -/ rfl
    --> ih : ∑ y, F (π^[n] x) y = ∑ y, F x y  ⊢ ∑ y, F (π^[n + 1] x) y = ∑ y, F x y
    rw [Function.iterate_succ_apply', sumP]; /-> ⊢ ∑ x_1, F (π (π^[n] x)) (π x_1) = ∑ y, F x y -/ simp only [h, ih]
  trans ∑ x : K v, (∑ y ∈ range (nD v), if sh v (ph v y) y = x then 1 else 0 : ℕ) * ∑ y, F x y
  --> ⊢ ∑ x, ∑ y, F x y = ∑ x, ↑(∑ y ∈ range (nD v), if sh v (ph v y) y = ↑x then 1 else 0) * ∑ y, F x y
  · simp only [sum_range, Nat.cast_sum, sum_mul, shJ, Fin.val_inj]; symm; rw [sum_comm]; /-> ⊢ ∑ y, ∑ x, ↑(if π^[ph v ↑y] y = x then 1 else 0) * ∑ y, F x y = ∑ x, ∑ y, F x y -/ simp [e]
  --> ⊢ ∑ x, ↑(∑ y ∈ range (nD v), if sh v (ph v y) y = ↑x then 1 else 0) * ∑ y, F x y = …
  · rw [mul_sum]; congr! 1 with x; rw [(f3' x).2.2.2.2.1]; /-> x : K v;  a✝ : x ∈ univ  ⊢ ↑(if ph v ↑x = 0 then nG v else 0) * ∑ y, F x y = ↑(nG v) * if ph v ↑x = 0 then ∑ y, F x y else 0 -/ simp
def FS (g : K v → ℝ) := ∑ x, if s = ρ x then g x else 0
lemma gath {n m} {P : Fin n → Prop} [DecidablePred P] {f g : ℕ → ℕ} (a : ∀ k < m, ∃ h, P ⟨f k, h⟩ ∧ g (f k) = k) (b : ∀ x, P x → g x < m ∧ f (g x) = x) (F : ℕ → ℝ) : ∑ q ∈ range m, F (f q) = ∑ x, if P x then F x else 0 := by
  rw [← sum_filter]; /-> ⊢ ∑ q ∈ range m, F (f q) = ∑ a with P a, F ↑a -/ refine sum_bij' (fun k h => ⟨_, (a k (mem_range.1 h)).1⟩) (fun x _ => g x) ?_ ?_ ?_ ?_ ?_ <;> grind
lemma fib (F : ℕ → ℝ) : ∑ q ∈ range (chi v s), F (att v s q) = FS s fun x => F x :=
  gath (P := (s = ρ ·)) (fun k h => have a := (f4 s).2.2.1 k h; ⟨a.1, Fin.ext a.2.1.symm, a.2.2⟩) (by rintro x rfl; have a := (f3' x).2.2.2.2.2; exact ⟨a.1, a.2.1⟩) F
lemma fibN (F : ℕ → ℕ) : (∑ q ∈ range (chi v s), F (att v s q) : ℕ) = FS s fun x => F x := by push_cast; /-> ⊢ ∑ x ∈ range (chi v ↑s), ↑(F (att v (↑s) x)) = FS s fun x => ↑(F ↑x) -/ exact fib s (F ·)
lemma FSc (c) : FS s (fun _ => c) = chi v s * c := by simp [← fib s fun _ => c]
lemma FSa (c g) : FS s (fun x => c + g x) = chi v s * c + FS s g := by simp only [← FSc, FS, ite_add_zero, sum_add_distrib]
lemma FSs (P : X v → Prop) [DecidablePred P] (g) : ∑ t, (if P t then FS t g else 0) = ∑ x, if P (ρ x) then g x else 0 := by
  simp only [FS]; rw [← sum_filter, sum_comm]; /-> ⊢ (∑ y, ∑ x with P x, if x = ρ y then g y else 0) = ∑ x, if P (ρ x) then g x else 0 -/ simp
lemma clE {x : K v} (h : ph v x = 0) : clr (cl v (ρ x)) = ρ x := (f3' x).2.2.2.2.2.2.2.neg_resolve_left h
lemma lst {r : X v} (h : clr (cl v r) = r) : ln (cl v r) s ≤ nR v ∧ ∀ F : ℕ → ℝ, ∑ p ∈ range (ln (cl v r) s), F (nth (cl v r) s p) = ∑ t : X v, if C r t ∧ C s t then F t else 0 := by
  obtain ⟨a, b, c⟩ := (L.H.2.2.2.2.1 v L.l r r.2 s s.2).neg_resolve_left h
  --> a : ln (cl v ↑r) ↑s ≤ nR v
  --> b : ∀ t < nR v, cp v (↑r) t * cp v (↑s) t = 0 ∨ cnt (cl v ↑r) (↑s) t < ln (cl v ↑r) ↑s ∧ nth (cl v ↑r) (↑s) (cnt (cl v ↑r) (↑s) t) = t
  --> c : ∀ k < ln (cl v ↑r) ↑s, nth (cl v ↑r) (↑s) k < nR v ∧ cp v (↑r) (nth (cl v ↑r) (↑s) k) * cp v (↑s) (nth (cl v ↑r) (↑s) k) ≠ 0 ∧ cnt (cl v ↑r) (↑s) (nth (cl v ↑r) (↑s) k) = k
  have e t : C r t ∧ C s t ↔ cp v r t * cp v s t ≠ 0 := by simp [cpE, and_comm]
  exact ⟨a, gath (fun k h => ⟨(c k h).1, (e _).2 (c k h).2.1, (c k h).2.2⟩) fun t h => (b t t.2).resolve_left ((e t).1 h)⟩
def M (k : ℕ) (x y : K v) : ℝ := mf v k x y - 2 ^ 22
def B (k : ℕ) (x y : K v) : ℝ := bf v k x y - 2 ^ 40
def mk (k) (s : X v) (x : K v) := if k = 1 ∨ k = 2 then s = ρ x else C s (ρ x)
@[simp] lemma mfP : mf v k (π x) (π y) = mf v k x y := by simp [mf, shP, orbP]
@[simp] lemma bfP : bf v k (π x) (π y) = bf v k x y := by simp [bf, shP, orbP]
@[simp] lemma MP : M k (π x) (π y) = M k x y := by simp [M]
@[simp] lemma BP : B k (π x) (π y) = B k x y := by simp [B]
@[simp] lemma mkP : mk k (ro s) (π y) = mk k s y := by simp [mk]
lemma SgP (h : k < 7) : Sg v k (π x) = if k % 2 = 1 ∨ k = 0 then Sg v k x else -Sg v k x := by
  simp only [Sg, π, (f6 x h).2.1]; split <;> simp [(f6 x h).1]; /-> h✝ : ¬(k % 2 = 1 ∨ k = 0)  ⊢ 2 - ↑(sg v k ↑x) - 1 = 1 - ↑(sg v k ↑x) -/ ring
lemma MF (h : k < 7) : ∀ x y : K v, mf v k x y ≤ 2 ^ 23 ∧ (¬mk k (ρ x) y → M k x y = 0) ∧ (k = 0 → M k x y = M k y x) ∧ (k = 3 ∨ k = 4 → Sg v k x * M k x y = (if k = 4 then -1 else 1) * (Sg v k y * M k y x)) ∧ 0 < bf v k x y ∧ bf v k x y ≤ 2 ^ 41 := by
  have a : ∀ x y : K v, mf v k x y ≤ 8388608 := red (by simp) fun x y p => (((f6 x h).2.2.neg_resolve_left p).2.2.2 y y.2).1
  refine red (fun x y => by simp only [SgP _ h]; by_cases e : k % 2 = 1 ∨ k = 0 <;> simp [e, -ite_mul]) fun x y p => ?_
  --> x y : K v;  p : ph v ↑x = 0
  obtain ⟨_, b, c, d, e⟩ := ((f6 x h).2.2.neg_resolve_left p).2.2.2 y y.2
  --> left✝ : mf v k ↑x ↑y ≤ 8388608;  b : msk v k (rw v ↑x) (rw v ↑y) ≠ 0 ∨ mf v k ↑x ↑y = 4194304
  --> c : k ≠ 0 ∨ mf v k ↑x ↑y = mf v k ↑y ↑x;  d : k ≠ 3 ∨ sm v k ↑x ↑y = sm v k ↑y ↑x
  --> e : k ≠ 4 ∨ sm v k ↑x ↑y + sm v k ↑y ↑x = 8388608
  have s (x y : K v) : Sg v k x * M k x y = sm v k x y - 2 ^ 22 := by
    have := (f6 x h).1; unfold Sg sm M; /-> this : sg v k ↑x ≤ 2  ⊢ (↑(sg v k ↑x) - 1) * (↑(mf v k ↑x ↑y) - 2 ^ 22) = ↑(if sg v k ↑x = 2 then mf v k ↑x ↑y else if sg v k ↑x = 1 then 4194304 else 8388608 - mf v k ↑x ↑y) - 2 ^ 22 -/ interval_cases sg v k x <;> simp [a] <;> ring
  refine ⟨a x y, fun n => ?_, fun n => by rw [M, M, c.neg_resolve_left n], ?_, (f7 x p).1 k h y y.2⟩
  --> n : ¬mk k (ρ x) y  ⊢ M k x y = 0
  · rw [M, b.neg_resolve_left]; /-> ⊢ ↑4194304 - 2 ^ 22 = 0 -/ norm_num
    --> ⊢ msk v k (rw v ↑x) (rw v ↑y) = 0
    simp only [msk, mk, rwE, cpE] at n ⊢; clear * - n; /-> n : ¬if k = 1 ∨ k = 2 then ρ x = ρ y else C (ρ x) (ρ y)  ⊢ (if k = 1 ∨ k = 2 then if ↑(ρ x) = ↑(ρ y) then 1 else 0 else if C (ρ x) (ρ y) then 1 else 0) = 0 -/ grind
  --> ⊢ k = 3 ∨ k = 4 → Sg v k ↑x * M k x y = (if k = 4 then -1 else 1) * (Sg v k ↑y * M k y x)
  · rw [s, s]; rintro (rfl | rfl) <;> simp at d e ⊢; exact d; rify at e; /-> h : 4 < 7;  a : ∀ (x y : K v), mf v 4 ↑x ↑y ≤ 8388608;  left✝ : mf v 4 ↑x ↑y ≤ 8388608;  b : msk v 4 (rw v ↑x) (rw v ↑y) ≠ 0 ∨ mf v 4 ↑x ↑y = 4194304;  c : 4 ≠ 0 ∨ mf v 4 ↑x ↑y = mf v 4 ↑y ↑x;  s : ∀ (x y : K v), Sg v 4 ↑x * M 4 x y = ↑(sm v 4 ↑x ↑y) - 2 ^ 22;  d : True;  e : ↑(sm v 4 ↑x ↑y) + ↑(sm v 4 ↑y ↑x) = 8388608  ⊢ ↑(sm v 4 ↑x ↑y) - 2 ^ 22 = 2 ^ 22 - ↑(sm v 4 ↑y ↑x) -/ linarith
lemma Asy : M 0 x y = M 0 y x := (MF (by omega) x y).2.2.1 rfl
lemma A0 (h : ¬C (ρ x) (ρ y)) : M 0 x y = 0 := (MF (by omega) x y).2.1 h
lemma pmE (o) {a b : ℕ} (h : a ≤ 2 * o) (g : b ≤ 2 * o) : (a * b + 2 * o ^ 2 - o * (a + b) : ℕ) = (o ^ 2 + (a - o) * (b - o) : ℝ) := by
  rw [Nat.cast_sub (by nlinarith [Nat.zero_le (a * b)])]; push_cast; /-> ⊢ ↑a * ↑b + 2 * ↑o ^ 2 - ↑o * (↑a + ↑b) = ↑o ^ 2 + (↑a - ↑o) * (↑b - ↑o) -/ ring
lemma pmM {j} (h : k < 7) (g : j < 7) (i : K v) : pm22 (mf v k x i) (mf v j y i) = 2 ^ 44 + M k x i * M j y i :=
  (pmE 4194304 (MF h x i).1 (MF g y i).1).trans (by norm_num [M])
lemma mtE {x : K v} (p : ph v x = 0) : mf v k x y = Numerics.mt (base v k + orb v x) y := by simp [mf, p]
lemma padE (f : ℕ → ℕ) (o) : (∑ q ∈ range (chi v s), f (att v s q) + (64 - chi v s) * o : ℕ) = 64 * o + FS s fun i => -o + f i := by
  rw [Nat.cast_add, fibN, FSa, Nat.cast_mul, Nat.cast_sub ((f4 s).2.1.trans f2.2.2.2.2.1)]; push_cast; /-> ⊢ (FS s fun x => ↑(f ↑x)) + (64 - ↑(chi v ↑s)) * ↑o = 64 * ↑o + (↑(chi v ↑s) * -↑o + FS s fun x => ↑(f ↑x)) -/ ring
lemma bdE (h : k < 7) (p : ph v x = 0) : bd v (base v k + orb v x) y s = 2 ^ 50 + FS s fun i => M k x i * M 0 y i := by
  refine (padE s (fun i => pm22 (Numerics.mt _ i) (mf v 0 y i)) _).trans ?_
  --> ⊢ (64 * ↑17592186044416 + FS s fun i => -↑17592186044416 + ↑(pm22 (Numerics.mt (base v k + orb v ↑x) ↑i) (mf v 0 ↑y ↑i))) = …
  norm_num [← mtE _ p, pmM, h]
lemma lstN {r : X v} (h : clr (cl v r) = r) (F : ℕ → ℝ) (o) : ∑ p ∈ range (ln (cl v r) s), F (nth (cl v r) s p) = ln (cl v r) s * o + ∑ t : X v, if C r t ∧ C s t then F t - o else 0 := by
  rw [← (lst s h).2 (F · - o)]; /-> ⊢ … = ↑(ln (cl v ↑r) ↑s) * o + ∑ p ∈ range (ln (cl v ↑r) ↑s), (F (nth (cl v ↑r) (↑s) p) - o) -/ simp
lemma ifE {P : Prop} [Decidable P] {a : ℝ} (h : ¬P → a = 0) : (if P then a else 0) = a := by grind
lemma BE (h : k < 7) (k0 : k ≠ 0) : ∀ x y : K v, Sg v k x ≠ 0 → B k x y = ∑ i, M k x i * M 0 y i := by
  refine red (fun x y => by rw [sumP, SgP _ h]; split <;> simp) fun x y p n => ?_
  --> x y : K v;  p : ph v ↑x = 0;  n : Sg v k ↑x ≠ 0
  have a := (MF h x y).2.2.2.2.1
  --> a : 0 < bf v k ↑x ↑y
  obtain ⟨b, c, d, -⟩ := (f6 x h).2.2.neg_resolve_left p
  --> b : tv (base v k + orb v ↑x) = v;  c : tk (base v k + orb v ↑x) = k
  --> d : tx (base v k + orb v ↑x) = ↑x
  have e : bf v k x y = bb v k (base v k + orb v x) (ρ x) y := by
    simp [Sg, sub_eq_zero] at n; /-> n : ¬sg v k ↑x = 1 -/ simp [bf, p, bt, b, c, d, k0, n, rwE]
  have m i := (MF h x i).2.1
  --> m : ∀ (i : K v), ¬mk k (ρ x) i → M k x i = 0
  simp only [B, e, bb, mk, rwE] at a m ⊢
  --> m : ∀ (i : K v), (¬if k = 1 ∨ k = 2 then ρ x = ρ i else C (ρ x) (ρ i)) → M k x i = 0
  --> a : 0 < if k = 1 ∨ k = 2 then 1099511627776 + bd v (base v k + orb v ↑x) ↑y ↑(ρ x) - 1125899906842624 else 1099511627776 + ∑ p ∈ range (ln (cl v ↑(ρ x)) ↑(ρ y)), bd v (base v k + orb v ↑x) (↑y) (nth (cl v ↑(ρ x)) (↑(ρ y)) p) - ln (cl v ↑(ρ x)) ↑(ρ y) * 1125899906842624
  --> ⊢ ↑(if k = 1 ∨ k = 2 then 1099511627776 + bd v (base v k + orb v ↑x) ↑y ↑(ρ x) - 1125899906842624 else 1099511627776 + ∑ p ∈ range (ln (cl v ↑(ρ x)) ↑(ρ y)), bd v (base v k + orb v ↑x) (↑y) (nth (cl v ↑(ρ x)) (↑(ρ y)) p) - ln (cl v ↑(ρ x)) ↑(ρ y) * 1125899906842624) - 2 ^ 40 = ∑ i, M k x i * M 0 y i
  split_ifs at a m ⊢ <;> rw [Nat.cast_sub (Nat.lt_of_sub_pos a).le] <;> push_cast
  --> h✝ : k = 1 ∨ k = 2;  a : 0 < 1099511627776 + bd v (base v k + orb v ↑x) ↑y ↑(ρ x) - 1125899906842624
  --> m : ∀ (i : K v), ¬ρ x = ρ i → M k x i = 0
  --> ⊢ 1099511627776 + ↑(bd v (base v k + orb v ↑x) ↑y ↑(ρ x)) - 1125899906842624 - 2 ^ 40 = ∑ i, M k x i * M 0 y i
  · rw [bdE _ _ _ h p, FS, sum_congr rfl fun i _ => ifE fun n => by simp [m i n]]; /-> ⊢ 1099511627776 + (2 ^ 50 + ∑ x_1, M k x x_1 * M 0 y x_1) - 1125899906842624 - 2 ^ 40 = ∑ i, M k x i * M 0 y i -/ ring
  --> h✝ : ¬(k = 1 ∨ k = 2)
  --> a : 0 < 1099511627776 + ∑ p ∈ range (ln (cl v ↑(ρ x)) ↑(ρ y)), bd v (base v k + orb v ↑x) (↑y) (nth (cl v ↑(ρ x)) (↑(ρ y)) p) - ln (cl v ↑(ρ x)) ↑(ρ y) * 1125899906842624
  --> m : ∀ (i : K v), ¬C (ρ x) (ρ i) → M k x i = 0
  --> ⊢ 1099511627776 + ∑ x_1 ∈ range (ln (cl v ↑(ρ x)) ↑(ρ y)), ↑(bd v (base v k + orb v ↑x) (↑y) (nth (cl v ↑(ρ x)) (↑(ρ y)) x_1)) - ↑(ln (cl v ↑(ρ x)) ↑(ρ y)) * 1125899906842624 - 2 ^ 40 = ∑ i, M k x i * M 0 y i
  · rw [lstN _ (clE p) (bd v _ y ·) (2 ^ 50)]; simp only [bdE _ _ _ h p, add_sub_cancel_left, FSs]
    --> ⊢ 1099511627776 + (↑(ln (cl v ↑(ρ x)) ↑(ρ y)) * 2 ^ 50 + ∑ x_1, if C (ρ x) (ρ x_1) ∧ C (ρ y) (ρ x_1) then M k x x_1 * M 0 y x_1 else 0) - … - 2 ^ 40 = ∑ i, M k x i * M 0 y i
    rw [sum_congr rfl fun i _ => ifE fun n => mul_eq_zero.2 ((not_and_or.1 n).imp (m i) (A0 y i))]; /-> ⊢ 1099511627776 + (↑(ln (cl v ↑(ρ x)) ↑(ρ y)) * 2 ^ 50 + ∑ i, M k x i * M 0 y i) - … - 2 ^ 40 = ∑ i, M k x i * M 0 y i -/ ring
lemma dvE (a b : ℕ) (h : 0 < b) : |(a / b : ℕ) - (a / b : ℝ)| ≤ 1 := by
  rw [← Nat.floor_div_eq_div (K := ℝ)]; exact Nat.abs_floor_sub_le (by positivity)
lemma errS {ι} {I : Finset ι} {f g e : ι → ℝ} (h : ∀ i, |f i - g i| ≤ e i) : |∑ i ∈ I, f i - ∑ i ∈ I, g i| ≤ ∑ i ∈ I, e i := by grw [← sum_sub_distrib, abs_sum_le_sum_abs]; /-> ⊢ ∑ i ∈ I, |f i - g i| ≤ ∑ i ∈ I, e i -/ exact sum_le_sum fun i _ => h i
lemma hmE {a b} (h : a ≤ 2 ^ 41) (g : b ≤ 2 ^ 41) : |-2 ^ 46 + hm a b - (a - 2 ^ 40 : ℝ) * (b - 2 ^ 40) / 2 ^ 34| ≤ 1 := by
  have : 2 ^ 40 * (a + b) ≤ a * b + 2 ^ 81 := by nlinarith [Nat.zero_le (a * b)]
  have := congrArg (· * b) (a.div_add_mod 1048576); simp only [add_mul, mul_assoc] at this
  --> this : 1048576 * (a / 1048576 * b) + a % 1048576 * b = a * b
  have : 2 ^ 34 * hm a b + 2 ^ 40 * (a + b) ≤ a * b + 2 ^ 81 + 2 ^ 34 ∧ a * b + 2 ^ 81 ≤ 2 ^ 34 * (hm a b + 1) + 2 ^ 40 * (a + b) := by 
    have e := hm.eq_1 a b; have u := (a % 1048576 * b).div_add_mod 1048576; have := (a % 1048576 * b).mod_lt (y := 1048576) (by simp)
    --> e : hm a b = (a / 1048576 * b + a % 1048576 * b / 1048576 + 2305843009213693952 + 1 - 1048576 * (a + b)) / 16384
    --> u : 1048576 * (a % 1048576 * b / 1048576) + a % 1048576 * b % 1048576 = a % 1048576 * b
    --> this : a % 1048576 * b % 1048576 < 1048576
    generalize hm a b = z, a / 1048576 * b = p, a % 1048576 * b = t at *; generalize t / 1048576 = q, t % 1048576 = r at *
    --> z p t : ℕ;  this✝ : 1048576 * p + t = a * b;  q r : ℕ
    --> e : z = (p + q + 2305843009213693952 + 1 - 1048576 * (a + b)) / 16384;  u : 1048576 * q + r = t
    --> this : r < 1048576
    --> ⊢ 2 ^ 34 * z + 2 ^ 40 * (a + b) ≤ a * b + 2 ^ 81 + 2 ^ 34 ∧ a * b + 2 ^ 81 ≤ 2 ^ 34 * (z + 1) + 2 ^ 40 * (a + b)
    have l : 1048576 * (a + b) ≤ p + q + 2305843009213693952 + 1 := by clear e; linarith
    generalize w : _ - 1048576 * (a + b) = n at e
    --> n : ℕ;  w : p + q + 2305843009213693952 + 1 - 1048576 * (a + b) = n;  e : z = n / 16384
    have d := n.div_mul_le_self 16384; have f := n.lt_mul_div_succ (b := 16384) (by simp)
    --> d : n / 16384 * 16384 ≤ n;  f : n < 16384 * (n / 16384 + 1)
    rw [← e] at d f; clear e; zify [l] at w; /-> d : z * 16384 ≤ n;  f : n < 16384 * (z + 1);  w : ↑p + ↑q + 2305843009213693952 + 1 - 1048576 * (↑a + ↑b) = ↑n -/ constructor <;> linarith
  rify at this; rw [abs_le]; /-> this : 2 ^ 34 * ↑(hm a b) + 2 ^ 40 * (↑a + ↑b) ≤ ↑a * ↑b + 2 ^ 81 + 2 ^ 34 ∧ ↑a * ↑b + 2 ^ 81 ≤ 2 ^ 34 * (↑(hm a b) + 1) + 2 ^ 40 * (↑a + ↑b)  ⊢ -1 ≤ … ∧ -2 ^ 46 + ↑(hm a b) - (↑a - 2 ^ 40) * (↑b - 2 ^ 40) / 2 ^ 34 ≤ 1 -/ constructor <;> linarith
lemma yyE (h : k < 7) (p : ph v x = 0) : |yy v k x y s - 2 ^ 52 - FS s fun i => B k x i * B k y i / 2 ^ 34| ≤ 64 := by
  have e : (yy v k x y s : ℝ) = _ := padE s (fun i => hm (bt (base v k + orb v x) i) (bf v k y i)) (2 ^ 46)
  --> e : ↑(yy v k ↑x ↑y ↑s) = 64 * ↑(2 ^ 46) + FS s fun i => -↑(2 ^ 46) + ↑(hm (bt (base v k + orb v ↑x) ↑i) (bf v k ↑y ↑i))
  rw [e, add_sub_right_comm, sub_eq_zero.2 (by norm_num : _ = (2 : ℝ) ^ 52), zero_add]
  --> ⊢ |(FS s fun i => -↑(2 ^ 46) + ↑(hm (bt (base v k + orb v ↑x) ↑i) (bf v k ↑y ↑i))) - …| ≤ 64
  refine le_trans (b := FS s fun _ => 1) (errS fun i => ?_) (by simpa [FSc] using (f4 s).2.1.trans f2.2.2.2.2.1)
  --> i : K v
  --> ⊢ |(if s = ρ i then (fun i => …) i else 0) - if s = ρ i then (fun i => B k x i * B k y i / 2 ^ 34) i else 0| ≤ if s = ρ i then (fun x => 1) i else 0
  split; swap; /-> h✝ : ¬s = ρ i  ⊢ |0 - 0| ≤ 0 -/ simp
  --> h✝ : s = ρ i  ⊢ |… - …| ≤ (fun x => 1) i
  simpa only [B, bf, p, sh0, Nat.cast_pow, Nat.cast_ofNat] using hmE (MF h x i).2.2.2.2.2 (MF h y i).2.2.2.2.2
lemma WwE (h : k < 7) : Ww v k x y = ∑ i, M k x i * M k y i := by norm_num [Ww, sum_range, pmM, h, sum_add_distrib]
lemma P1E (h : k < 7) (p : ph v x = 0) : P1 v k x y = T _ (ρ x) (ρ y) * (∑ i, M k x i * B k y i) ^ 2 := by
  have e e : Wb v k x y e = ∑ i, M k x i * (limb e (bf v k y i) - 2 ^ 22) := by
    have a (i : K v) := pmE 4194304 (b := limb e (bf v k y i)) (MF h x i).1 (by have := (MF h y i).2.2.2.2.2; unfold limb; /-> i : K v;  this : bf v k ↑y ↑i ≤ 2 ^ 41  ⊢ (if e = 0 then bf v k ↑y ↑i % 1048576 + 4194304 else bf v k ↑y ↑i / 1048576 + 3145728) ≤ 2 * 4194304 -/ split <;> omega)
    --> a : ∀ (i : K v), ↑(mf v k ↑x ↑i * limb e (bf v k ↑y ↑i) + 2 * 4194304 ^ 2 - 4194304 * (mf v k ↑x ↑i + limb e (bf v k ↑y ↑i))) = ↑4194304 ^ 2 + (↑(mf v k ↑x ↑i) - ↑4194304) * (↑(limb e (bf v k ↑y ↑i)) - ↑4194304)
    simp only [Wb, sum_range, ← mtE _ p, ← bf.eq_1]
    --> ⊢ ↑(∑ x_1, if mf v k ↑x ↑x_1 = 4194304 then 17592186044416 else pm22 (mf v k ↑x ↑x_1) (limb e (bf v k ↑y ↑x_1))) - ↑(nD v * 17592186044416) = …
    rw [← smul_eq_mul, ← Fin.sum_const, Nat.cast_sum, Nat.cast_sum, ← sum_sub_distrib]
    --> ⊢ ∑ x_1, (↑(if mf v k ↑x ↑x_1 = 4194304 then 17592186044416 else …) - ↑17592186044416) = …
    congr! 1 with i; split_ifs with c; norm_num [M, c]; erw [a]; /-> i : Fin (nD v);  a✝ : i ∈ univ;  c : ¬mf v k ↑x ↑i = 4194304  ⊢ ↑4194304 ^ 2 + (↑(mf v k ↑x ↑i) - ↑4194304) * (↑(limb e (bf v k ↑y ↑i)) - ↑4194304) - ↑17592186044416 = … -/ norm_num [M]
  by_cases c : C (ρ x) (ρ y) <;> simp [P1, rwE, cpE, T, c, e]
  --> c : C (ρ x) (ρ y)
  --> ⊢ ((∑ i, M k x i * (↑(limb 1 (bf v k ↑y ↑i)) - 2 ^ 22)) * 1048576 + ∑ i, M k x i * (↑(limb 0 (bf v k ↑y ↑i)) - 2 ^ 22)) ^ 2 = (∑ i, M k x i * B k y i) ^ 2
  rw [sum_mul, ← sum_add_distrib]; congr! 2 with i
  --> i : K v;  a✝ : i ∈ univ  ⊢ … * 1048576 + … = M k x i * B k y i
  have := (bf v k y i).div_add_mod 1048576; replace := congrArg (Nat.cast (R := ℝ)) this
  --> this : ↑(1048576 * (bf v k ↑y ↑i / 1048576) + bf v k ↑y ↑i % 1048576) = ↑(bf v k ↑y ↑i)
  push_cast at this; simp [limb, B, ← this]; /-> this : 1048576 * ↑(bf v k ↑y ↑i / 1048576) + ↑(bf v k ↑y ↑i % 1048576) = ↑(bf v k ↑y ↑i)  ⊢ M k x i * (↑(bf v k ↑y ↑i / 1048576) + 3145728 - 2 ^ 22) * 1048576 + M k x i * (↑(bf v k ↑y ↑i % 1048576) + 4194304 - 2 ^ 22) = M k x i * (1048576 * ↑(bf v k ↑y ↑i / 1048576) + ↑(bf v k ↑y ↑i % 1048576) - 2 ^ 40) -/ ring
def Z2 (k) (x y : K v) := ∑ s, if C (ρ x) s ∧ C (ρ y) s then (∑ i, if mk k s i then B k x i * B k y i else 0) ^ 2 else 0
lemma magE {a b z n : ℕ} {w : ℝ} (h : a ≤ 2) (g : b ≤ 2) (e : |(z : ℝ) - n * 2 ^ 52 - w / 2 ^ 34| ≤ (n : ℝ) * 64) : (a - 1) * (b - 1) * w ^ 2 ≤ (a - 1) * (b - 1) * (mag (if a = b then 1 else 0) z n ^ 2 * 2 ^ 68) := by
  have s (a b : ℕ) : ((a - b : ℕ) : ℝ) = max (a - b : ℝ) 0 := by rcases le_total a b with h | h <;> simp [h]
  rw [show w ^ 2 = |w / 2 ^ 34| ^ 2 * 2 ^ 68 by rw [sq_abs]; /-> ⊢ w ^ 2 = (w / 2 ^ 34) ^ 2 * 2 ^ 68 -/ ring]
  --> ⊢ (↑a - 1) * (↑b - 1) * (|w / 2 ^ 34| ^ 2 * 2 ^ 68) ≤ …
  split_ifs with c
  --> c : a = b
  --> ⊢ (↑a - 1) * (↑b - 1) * (|w / 2 ^ 34| ^ 2 * 2 ^ 68) ≤ (↑a - 1) * (↑b - 1) * (↑(mag 1 z n) ^ 2 * 2 ^ 68)
  · subst c; gcongr _ * (?_ ^ 2 * _); /-> g : a ≤ 2  ⊢ 0 ≤ (↑a - 1) * (↑a - 1) -/ exact mul_self_nonneg _
    --> g : a ≤ 2  ⊢ |w / 2 ^ 34| ≤ ↑(mag 1 z n)
    simp only [mag, if_true, Nat.cast_add, s]; clear s; push_cast; have := abs_le.1 e; have := n.cast_nonneg (α := ℝ); clear e; simp only [abs, max_def]; /-> this✝ : -(↑n * 64) ≤ ↑z - ↑n * 2 ^ 52 - w / 2 ^ 34 ∧ ↑z - ↑n * 2 ^ 52 - w / 2 ^ 34 ≤ ↑n * 64;  this : 0 ≤ ↑n  ⊢ (if w / 2 ^ 34 ≤ -(w / 2 ^ 34) then -(w / 2 ^ 34) else w / 2 ^ 34) ≤ ((if ↑z - ↑n * 4503599627370496 ≤ 0 then 0 else ↑z - ↑n * 4503599627370496) + if ↑n * 4503599627370496 - ↑z ≤ 0 then 0 else ↑n * 4503599627370496 - ↑z) + ↑n * 64 -/ split_ifs <;> linarith
  --> c : ¬a = b
  --> ⊢ (↑a - 1) * (↑b - 1) * (|w / 2 ^ 34| ^ 2 * 2 ^ 68) ≤ (↑a - 1) * (↑b - 1) * (↑(mag 0 z n) ^ 2 * 2 ^ 68)
  · refine mul_le_mul_of_nonpos_left ?_ (by clear e; /-> ⊢ (↑a - 1) * (↑b - 1) ≤ 0 -/ interval_cases a <;> interval_cases b <;> grind)
    --> ⊢ ↑(mag 0 z n) ^ 2 * 2 ^ 68 ≤ |w / 2 ^ 34| ^ 2 * 2 ^ 68
    gcongr; simp only [mag, zero_ne_one, if_false, Nat.cast_add, s]; clear s; push_cast; have := abs_le.1 e; have := n.cast_nonneg (α := ℝ); clear e; simp only [abs, max_def]; split_ifs <;> linarith
lemma P2E (h : k < 7) (p : ph v x = 0) : Sg v k x * Sg v k y * Z2 k x y ≤ Sg v k x * Sg v k y * (P2 v k x y * 2 ^ 68) := by
  let w s := mag (if sg v k x = sg v k y then 1 else 0) (if k = 1 ∨ k = 2 then yy v k x y s else ∑ q ∈ range (nR v), if cp v s q = 0 then 4503599627370496 else yy v k x y q) (if k = 1 ∨ k = 2 then 1 else nR v)
  have e : P2 v k x y = _ := .trans ?_ ((lst (ρ y) (clE p)).2 (w · ^ 2))
  swap; simp only [P2, ← show ∀ s, w s = mag _ _ _ from fun _ => rfl]; clear_value w; split; swap; /-> h✝ : ¬∑ x_1 ∈ range (ln (cl v (rw v ↑x)) (rw v ↑y)), w (nth (cl v (rw v ↑x)) (rw v ↑y) x_1) / 18014398509481984 = 0  ⊢ ∑ x_1 ∈ range (ln (cl v (rw v ↑x)) (rw v ↑y)), ↑(w (nth (cl v (rw v ↑x)) (rw v ↑y) x_1)) ^ 2 = ∑ p ∈ range (ln (cl v ↑(ρ x)) ↑(ρ y)), ↑(w (nth (cl v ↑(ρ x)) (↑(ρ y)) p)) ^ 2 -/ rfl
  --> h✝ : ∑ x_1 ∈ range (ln (cl v (rw v ↑x)) (rw v ↑y)), w (nth (cl v (rw v ↑x)) (rw v ↑y) x_1) / 18014398509481984 = 0
  --> ⊢ (long)
  · simp only [Nat.cast_sum, sum_mul, ← sum_add_distrib, rwE]; congr! 1
    --> a✝ : x✝ ∈ range (ln (cl v ↑(ρ x)) ↑(ρ y))
    --> ⊢ ↑(sqr (w (nth (cl v ↑(ρ x)) (↑(ρ y)) x✝) / 134217728)) * 18014398509481984 + ↑(w (nth (cl v ↑(ρ x)) (↑(ρ y)) x✝) / 134217728 * (w (nth (cl v ↑(ρ x)) (↑(ρ y)) x✝) % 134217728)) * 268435456 + ↑(sqr (w (nth (cl v ↑(ρ x)) (↑(ρ y)) x✝) % 134217728)) = ↑(w (nth (cl v ↑(ρ x)) (↑(ρ y)) x✝)) ^ 2
    generalize w _ = a; conv_rhs => rw [← a.div_add_mod 134217728]
    --> a : ℕ
    --> ⊢ ↑(sqr (a / 134217728)) * 18014398509481984 + ↑(a / 134217728 * (a % 134217728)) * 268435456 + ↑(sqr (a % 134217728)) = ↑(134217728 * (a / 134217728) + a % 134217728) ^ 2
    push_cast [sqr]; /-> ⊢ ↑(a / 134217728) * ↑(a / 134217728) * 18014398509481984 + ↑(a / 134217728) * ↑(a % 134217728) * 268435456 + ↑(a % 134217728) * ↑(a % 134217728) = (134217728 * ↑(a / 134217728) + ↑(a % 134217728)) ^ 2 -/ ring
  --> e : P2 v k ↑x ↑y = ∑ t, if C (ρ x) t ∧ C (ρ y) t then ↑(w ↑t) ^ 2 else 0
  rw [e, Z2, sum_mul, mul_sum, mul_sum]; gcongr 1 with s; split; swap; /-> s : X v;  a✝ : s ∈ univ;  h✝ : ¬(C (ρ x) s ∧ C (ρ y) s)  ⊢ Sg v k ↑x * Sg v k ↑y * 0 ≤ Sg v k ↑x * Sg v k ↑y * (0 * 2 ^ 68) -/ simp
  --> s : X v;  a✝ : s ∈ univ;  h✝ : C (ρ x) s ∧ C (ρ y) s
  --> ⊢ Sg v k ↑x * Sg v k ↑y * (∑ i, if mk k s i then B k x i * B k y i else 0) ^ 2 ≤ Sg v k ↑x * Sg v k ↑y * (↑(w ↑s) ^ 2 * 2 ^ 68)
  refine magE (f6 x h).1 (f6 y h).1 ?_
  --> ⊢ |↑(if k = 1 ∨ k = 2 then yy v k ↑x ↑y ↑s else ∑ q ∈ range (nR v), if cp v (↑s) q = 0 then 4503599627370496 else yy v k (↑x) (↑y) q) - ↑(if k = 1 ∨ k = 2 then 1 else nR v) * 2 ^ 52 - … / 2 ^ 34| ≤ ↑(if k = 1 ∨ k = 2 then 1 else nR v) * 64
  simp only [sum_div, ite_div, zero_div]; by_cases c : k = 1 ∨ k = 2 <;> simp only [mk, c, if_true, if_false]
  --> c : k = 1 ∨ k = 2
  --> ⊢ |↑(yy v k ↑x ↑y ↑s) - ↑1 * 2 ^ 52 - ∑ x_1, if s = ρ x_1 then B k x x_1 * B k y x_1 / 2 ^ 34 else 0| ≤ ↑1 * 64
  · simpa [FS] using yyE x y s h p
  --> c : ¬(k = 1 ∨ k = 2)
  --> ⊢ |↑(∑ q ∈ range (nR v), …) - ↑(nR v) * 2 ^ 52 - ∑ x_1, if C s (ρ x_1) then B k x x_1 * B k y x_1 / 2 ^ 34 else 0| ≤ ↑(nR v) * 64
  rw [← FSs (C s), sum_range, Nat.cast_sum]; simp only [← nsmul_eq_mul, ← Fin.sum_const]; rw [← sum_sub_distrib]
  --> ⊢ |∑ x_1, (↑(if cp v ↑s ↑x_1 = 0 then 4503599627370496 else yy v k ↑x ↑y ↑x_1) - 2 ^ 52) - ∑ t, if C s t then FS t fun x_1 => B k x x_1 * B k y x_1 / 2 ^ 34 else 0| ≤ ∑ _i, 64
  refine errS fun t => ?_
  --> t : Fin (nR v)  ⊢ |↑(if cp v ↑s ↑t = 0 then 4503599627370496 else yy v k ↑x ↑y ↑t) - 2 ^ 52 - …| ≤ 64
  by_cases c : C s t <;> simp [cpE, c, yyE x y t h p]; /-> c : ¬C s t  ⊢ |4503599627370496 - 2 ^ 52| ≤ 64 -/ norm_num
end HC

end
end

section -- H.Cp

open Matrix Finset Classical Numerics
noncomputable section
namespace HC
open Sys
variable {v k : ℕ} [L : Lev v] (x y i j : K v) (s : X v)
lemma I2p (a : X v → ℝ) (u w : K v → ℝ) : ∑ e : I2 (@mk v _ k), a e.1.1 * (u e.1.2.1 * w e.1.2.2) = ∑ s, a s * ((∑ i, if mk k s i then u i else 0) * ∑ i, if mk k s i then w i else 0) := by
  rw [subS _ fun e : X v × K v × K v => a e.1 * (u e.2.1 * w e.2.2)]
  --> ⊢ (∑ x, if mk k x.1 x.2.1 ∧ mk k x.1 x.2.2 then a x.1 * (u x.2.1 * w x.2.2) else 0) = …
  simp only [sum_mul_sum, ite_zero_mul_ite_zero]; /-> ⊢ … = ∑ x, a x * ∑ x_1, ∑ x_2, if mk k x x_1 ∧ mk k x x_2 then u x_1 * w x_2 else 0 -/ simp [Fintype.sum_prod_type, mul_sum]
def gn (k : ℕ) (P : K v → X v → ℝ) (U : K v → K v → ℝ) (e : I2 (@mk v _ k)) := ∑ x : K v, Sg v k x * P x e.1.1 * (U x e.1.2.1 * U x e.1.2.2)
def SS (k) (F : K v → K v → ℝ) := ∑ x : K v, ∑ y : K v, Sg v k x * Sg v k y * F x y
lemma gnD (P Q U V) : @gn v _ k P U ⬝ᵥ gn k Q V = SS k fun x y => ∑ s, P x s * Q y s * (∑ i, if mk k s i then U x i * V y i else 0) ^ 2 := by
  simp only [sq, ← I2p]; simp only [dotProduct, gn, sum_mul_sum, SS]; rw [← sum_comm_cycle]; simp only [mul_sum]; congr! 3; /-> x✝² : K v;  a✝² : x✝² ∈ univ;  x✝¹ : K v;  a✝¹ : x✝¹ ∈ univ;  x✝ : I2 (mk k);  a✝ : x✝ ∈ univ  ⊢ Sg v k ↑x✝² * P x✝² (↑x✝).1 * (U x✝² (↑x✝).2.1 * U x✝² (↑x✝).2.2) * (Sg v k ↑x✝¹ * Q x✝¹ (↑x✝).1 * (V x✝¹ (↑x✝).2.1 * V x✝¹ (↑x✝).2.2)) = Sg v k ↑x✝² * Sg v k ↑x✝¹ * (P x✝² (↑x✝).1 * Q x✝¹ (↑x✝).1 * (U x✝² (↑x✝).2.1 * V x✝¹ (↑x✝).2.1 * (U x✝² (↑x✝).2.2 * V x✝¹ (↑x✝).2.2))) -/ ring
lemma MuL {F j} (h : k < 7) (k0 : k ≠ 0) (c : ℝ) (a : ∀ x y, F (π x) (π y) = F x y) (b : ∀ x y : K v, ph v x = 0 → c * (Sg v k x * Sg v k y * F x y) ≤ c * (Sg v k x * Sg v k y * Pp v k j x y)) : c * SS k F ≤ c * Mu v k j := by
  rw [SS, sumR _ fun x y => by simp only [SgP _ h, a]; split <;> simp, Mu, sum_range, mul_left_comm, mul_left_comm c]
  --> ⊢ ↑(nG v) * (c * ∑ x, if ph v ↑x = 0 then ∑ y, Sg v k ↑x * Sg v k ↑y * F x y else 0) ≤ ↑(nG v) * (c * ∑ i, Sg v k ↑i * Mx (↑i) v k j)
  gcongr _ * ?_; simp only [mul_sum]; gcongr 1 with x
  --> x : K v;  a✝ : x ∈ univ
  --> ⊢ (c * if ph v ↑x = 0 then ∑ y, Sg v k ↑x * Sg v k ↑y * F x y else 0) ≤ c * (Sg v k ↑x * Mx (↑x) v k j)
  by_cases p : ph v x = 0; swap; /-> p : ¬ph v ↑x = 0 -/ simp [Mx, p]
  --> p : ph v ↑x = 0
  by_cases q : sg v k x = 1; /-> q : sg v k ↑x = 1 -/ simp [Sg, q]
  --> q : ¬sg v k ↑x = 1
  rw [Mx, if_pos p, if_pos ⟨x.2, k0, p, q⟩]; simp only [sum_range, mul_sum]; gcongr 1 with y
  --> y : K v;  a✝ : y ∈ univ
  --> ⊢ c * (Sg v k ↑x * Sg v k ↑y * F x y) ≤ c * (Sg v k ↑x * if sg v k ↑y = 1 then 0 else Sg v k ↑y * Pp v k j ↑x ↑y)
  split_ifs with q; simp [Sg, q]; /-> q : ¬sg v k ↑y = 1  ⊢ c * (Sg v k ↑x * Sg v k ↑y * F x y) ≤ c * (Sg v k ↑x * (Sg v k ↑y * Pp v k j ↑x ↑y)) -/ linarith [b x y p]
lemma MuE {F j} (h : k < 7) (k0 : k ≠ 0) (a : ∀ x y, F (π x) (π y) = F x y) (b : ∀ x y : K v, ph v x = 0 → F x y = Pp v k j x y) : SS k F = Mu v k j := by
  have this c := MuL (j := j) h k0 c a fun x y p => by rw [b x y p]
  --> this : ∀ (c : ℝ), c * SS k F ≤ c * Mu v k j
  linarith [this 1, this (-1)]
def A (v) : Matrix (K v) (K v) ℝ := of (M 0)
lemma E2s (m : X v → _) (a b) : E2 (A v) m b a = E2 (A v) m a b := by simp [E2, AA, A, Tsy a.1.1, Asy a.1.2.1, Asy a.1.2.2]
def VOK (S : Sp) (v k) := ∃ μ, S.V μ ∧ μ 0 = Mu v k 0 ∧ μ 1 = (if k = 4 then -1 else 1) * Mu v k 1 ∧ (¬(k = 3 ∨ k = 4) → μ 2 ≤ Mu v k 2)
lemma vec2 {S} (R : Rep (E2 (A v) (mk k)) S) (h : k < 7) (k0 : k ≠ 0) (k3 : k ≠ 3) (k4 : k ≠ 4) : VOK S v k := by
  have m (x i : K v) c : (if mk k (ρ x) i then M k x i * c else 0) = M k x i * c := ifE fun n => by simp [(MF h x i).2.1 n]
  have e : E2 (A v) _ *ᵥ gn k (fun x s => if ρ x = s then 1 else 0) (M k) = gn k (fun x s => T _ (ρ x) s) (B k) := by
    ext e; simp only [mulVec, dotProduct, gn, mul_sum]; rw [sum_comm]; refine sum_congr rfl fun x _ => ?_
    --> e : I2 (mk k);  x : K v;  x✝ : x ∈ univ
    --> ⊢ ∑ x_1, E2 (A v) (mk k) e x_1 * ((Sg v k ↑x * if ρ x = (↑x_1).1 then 1 else 0) * (M k x (↑x_1).2.1 * M k x (↑x_1).2.2)) = Sg v k ↑x * T (X v) (ρ x) (↑e).1 * (B k x (↑e).2.1 * B k x (↑e).2.2)
    by_cases n : Sg v k x = 0; /-> n : Sg v k ↑x = 0 -/ simp [n]
    --> n : ¬Sg v k ↑x = 0
    convert I2p (k := k) (fun s => Sg v k x * (if ρ x = s then 1 else 0) * T _ s e.1.1) (fun i => M k x i * M 0 e.1.2.1 i) fun i => M k x i * M 0 e.1.2.2 i using 2
    --> a✝ : x✝ ∈ univ
    --> ⊢ E2 (A v) (mk k) e x✝ * ((Sg v k ↑x * if ρ x = (↑x✝).1 then 1 else 0) * (M k x (↑x✝).2.1 * M k x (↑x✝).2.2)) = (Sg v k ↑x * if ρ x = (↑x✝).1 then 1 else 0) * T (X v) (↑x✝).1 (↑e).1 * (M k x (↑x✝).2.1 * M 0 (↑e).2.1 (↑x✝).2.1 * (M k x (↑x✝).2.2 * M 0 (↑e).2.2 (↑x✝).2.2))
    · simp only [E2, AA, A, of_apply, Tsy e.1.1]; /-> ⊢ T (X v) (↑e).1 (↑x✝).1 * (M 0 (↑e).2.1 (↑x✝).2.1 * M 0 (↑e).2.2 (↑x✝).2.2) * … = … * T (X v) (↑e).1 (↑x✝).1 * … -/ ring
    --> ⊢ … = ∑ s, (Sg v k ↑x * if ρ x = s then 1 else 0) * T (X v) s (↑e).1 * ((∑ i, if mk k s i then M k x i * M 0 (↑e).2.1 i else 0) * ∑ i, if mk k s i then M k x i * M 0 (↑e).2.2 i else 0)
    · simp [BE h k0 _ _ n, m]
  --> e : E2 (A v) (mk k) *ᵥ gn k (fun x s => if ρ x = s then 1 else 0) (M k) = gn k (fun x s => T (X v) (ρ x) s) (B k)
  refine ⟨_, R.v (gn k (fun x s => if ρ x = s then 1 else 0) (M k)), ?_, ?_, fun _ => ?_⟩
  --> ⊢ gn k (fun x s => if ρ x = s then 1 else 0) (M k) ⬝ᵥ E2 (A v) (mk k) ^ 0 *ᵥ gn k (fun x s => if ρ x = s then 1 else 0) (M k) = Mu v k 0
  · simp only [pow_zero, one_mulVec, gnD, mul_assoc, sum_boole_mul, m]
    --> ⊢ (SS k fun x y => if ρ x ∈ univ then (if ρ y = ρ x then 1 else 0) * (∑ x_1, M k x x_1 * M k y x_1) ^ 2 else 0) = Mu v k 0
    exact MuE h k0 (fun x y => by rw [sumP]; simp) fun x y _ => by simp [Pp, k3, k4, WwE, h, rwE, Fin.val_inj, @eq_comm _ (ρ x)]
  --> ⊢ gn k (fun x s => if ρ x = s then 1 else 0) (M k) ⬝ᵥ E2 (A v) (mk k) ^ 1 *ᵥ gn k (fun x s => if ρ x = s then 1 else 0) (M k) = (if k = 4 then -1 else 1) * Mu v k 1
  · simp [e, gnD, m, k4]
    --> ⊢ (SS k fun x y => T (X v) (ρ y) (ρ x) * (∑ x_1, M k x x_1 * B k y x_1) ^ 2) = Mu v k 1
    exact MuE h k0 (fun x y => by rw [sumP]; simp [T]) fun x y p => by simp [Pp, k3, k4, P1E, h, p, Tsy (ρ x)]
  --> x✝ : ¬(k = 3 ∨ k = 4)
  --> ⊢ gn k (fun x s => if ρ x = s then 1 else 0) (M k) ⬝ᵥ E2 (A v) (mk k) ^ 2 *ᵥ gn k (fun x s => if ρ x = s then 1 else 0) (M k) ≤ Mu v k 2
  rw [sq, ← mulVec_mulVec, dotProduct_mulVec, ← mulVec_transpose, (IsSymm.ext (E2s _)).eq, e, gnD]
  --> ⊢ (SS k fun x y => ∑ s, T (X v) (ρ x) s * T (X v) (ρ y) s * (∑ i, if mk k s i then B k x i * B k y i else 0) ^ 2) ≤ Mu v k 2
  simp only [T, of_apply, ite_zero_mul_ite_zero, mul_one]; simp only [boole_mul]
  --> ⊢ (SS k fun x y => ∑ x_1, if C (ρ x) x_1 ∧ C (ρ y) x_1 then (∑ i, if mk k x_1 i then B k x i * B k y i else 0) ^ 2 else 0) ≤ Mu v k 2
  refine le_of_mul_le_mul_left (MuL (F := Z2 k) h k0 1 (fun x y => ?_) fun x y p => ?_) one_pos
  --> x y : K v  ⊢ Z2 k (π x) (π y) = Z2 k x y
  · rw [Z2, Z2, ← ro.sum_comp]; congr! (closePost := false) 1; rw [sumP]; /-> x✝ : X v;  a✝ : x✝ ∈ univ  ⊢ (if C (ρ (π x)) (ro x✝) ∧ C (ρ (π y)) (ro x✝) then (∑ x_1, if mk k (ro x✝) (π x_1) then B k (π x) (π x_1) * B k (π y) (π x_1) else 0) ^ 2 else 0) = if C (ρ x) x✝ ∧ C (ρ y) x✝ then (∑ i, if mk k x✝ i then B k x i * B k y i else 0) ^ 2 else 0 -/ simp
  --> x y : K v;  p : ph v ↑x = 0
  --> ⊢ 1 * (Sg v k ↑x * Sg v k ↑y * Z2 k x y) ≤ 1 * (Sg v k ↑x * Sg v k ↑y * Pp v k 2 ↑x ↑y)
  · grw [P2E x y h p]; /-> ⊢ 1 * (Sg v k ↑x * Sg v k ↑y * (P2 v k ↑x ↑y * 2 ^ 68)) ≤ 1 * (Sg v k ↑x * Sg v k ↑y * Pp v k 2 ↑x ↑y) -/ norm_num [Pp, k3, k4]
lemma vec1 {S} (R : Rep (E1 (A v) ρ) S) (g : k = 3 ∨ k = 4) : VOK S v k := by
  have h : k < 7 := by omega
  let Y (e : I1 (@ρ v _)) := Sg v k e.1.1 * M k e.1.1 e.1.2
  have e (F : K v → K v → ℝ) : (fun e => F e.1.1 e.1.2) ⬝ᵥ Y = ∑ x : K v, ∑ y, F x y * (Sg v k x * M k x y) := by
    rw [dotProduct, subS _ fun e : K v × K v => F e.1 e.2 * (Sg v k e.1 * M k e.1 e.2), Fintype.sum_prod_type]
    --> ⊢ (∑ x, ∑ y, if C (ρ (x, y).1) (ρ (x, y).2) then F (x, y).1 (x, y).2 * (Sg v k ↑(x, y).1 * M k (x, y).1 (x, y).2) else 0) = …
    refine sum_congr rfl fun x _ => sum_congr rfl fun y _ => ifE fun n => by rw [(MF h _ _).2.1 (by rwa [mk, if_neg (by omega)])]; /-> x : K v;  x✝¹ : x ∈ univ;  y : K v;  x✝ : y ∈ univ;  n : ¬C (ρ (x, y).1) (ρ (x, y).2)  ⊢ F (x, y).1 (x, y).2 * (Sg v k ↑(x, y).1 * 0) = 0 -/ simp
  refine ⟨_, R.v Y, ?_, ?_, (absurd g ·)⟩
  --> ⊢ Y ⬝ᵥ E1 (A v) ρ ^ 0 *ᵥ Y = Mu v k 0
  · rw [← MuE (v := v) (F := fun x y => if x = y then ∑ i, M k x i * M k y i else 0) h (by omega) (fun x y => by rw [sumP]; simp [cyc.bij.1.eq_iff]) (by simp [Pp, g, WwE, h, Fin.val_inj])]
    --> ⊢ Y ⬝ᵥ E1 (A v) ρ ^ 0 *ᵥ Y = SS k fun x y => if x = y then ∑ i, M k x i * M k y i else 0
    rw [pow_zero, one_mulVec]; refine (e fun x y => Sg v k x * M k x y).trans ?_
    --> ⊢ ∑ x, ∑ y, Sg v k ↑x * M k x y * (Sg v k ↑x * M k x y) = …
    simp [SS, mul_sum, mul_mul_mul_comm]
  --> ⊢ Y ⬝ᵥ E1 (A v) ρ ^ 1 *ᵥ Y = (if k = 4 then -1 else 1) * Mu v k 1
  rw [← MuE (v := v) (F := fun x y => B k x y * B k y x) h (by omega) (by simp) (by norm_num [Pp, g, B]), pow_one, dotProduct_comm, show E1 (A v) ρ *ᵥ Y = fun a => ∑ x, ∑ y, M 0 a.1.1 x * M 0 a.1.2 y * (Sg v k x * M k x y) from funext fun a => e fun x y => M 0 a.1.1 x * M 0 a.1.2 y, e fun a b => ∑ x, ∑ y, M 0 a x * M 0 b y * (Sg v k x * M k x y), SS, mul_sum]
  --> ⊢ ∑ x, ∑ y, (∑ x_1, ∑ y_1, M 0 x x_1 * M 0 y y_1 * (Sg v k ↑x_1 * M k x_1 y_1)) * (Sg v k ↑x * M k x y) = ∑ i, (if k = 4 then -1 else 1) * ∑ y, Sg v k ↑i * Sg v k ↑y * (B k i y * B k y i)
  refine sum_congr rfl fun x _ => ?_; simp only [sum_mul]; rw [sum_comm_cycle, mul_sum]; refine sum_congr rfl fun y _ => ?_
  --> x : K v;  x✝¹ : x ∈ univ;  y : K v;  x✝ : y ∈ univ
  --> ⊢ ∑ x_1, ∑ y_1, M 0 x y_1 * M 0 x_1 y * (Sg v k ↑y_1 * M k y_1 y) * (Sg v k ↑x * M k x x_1) = (if k = 4 then -1 else 1) * (Sg v k ↑x * Sg v k ↑y * (B k x y * B k y x))
  conv_lhs => enter [2, i]; rw [sum_congr rfl fun j _ => by rw [(MF h j y).2.2.2.1 g, Asy i]]
  --> ⊢ ∑ i, ∑ j, M 0 x j * M 0 y i * ((if k = 4 then -1 else 1) * (Sg v k ↑y * M k y j)) * (Sg v k ↑x * M k x i) = …
  by_cases n : Sg v k x = 0; simp [n]
  --> n : ¬Sg v k ↑x = 0
  by_cases m : Sg v k y = 0; /-> m : Sg v k ↑y = 0 -/ simp [m]
  --> m : ¬Sg v k ↑y = 0
  rw [BE h (by omega) _ _ n, BE h (by omega) _ _ m, sum_mul_sum]; simp only [mul_sum]; /-> ⊢ … = ∑ x_1, ∑ i, (if k = 4 then -1 else 1) * (Sg v k ↑x * Sg v k ↑y * (M k x x_1 * M 0 y x_1 * (M k y i * M 0 x i))) -/ exact sum_congr rfl fun _ _ => sum_congr rfl fun _ _ => by ring
def uu := FS s fun i => M 0 x i * M 0 y i
lemma uuB : |uu x y s| ≤ um v * 2 ^ 26 := by
  have : ∀ x y : K v, ∀ s, uu x x s ≤ um v * 2 ^ 26 := red (fun x _ h s => by have := h (ro s); rw [uu, FS, sumP] at this; simpa [uu, FS] using this) fun x _ p s => by
    --> p : ph v ↑x = 0  ⊢ uu x x s ≤ ↑(um v) * 2 ^ 26
    have := (f7 x p).2 s s.2; rify at this; unfold uu; /-> this : ↑(bd v (base v 0 + orb v ↑x) ↑x ↑s) ≤ 1125899906842624 + ↑(um v) * 67108864  ⊢ (FS s fun i => M 0 x i * M 0 x i) ≤ ↑(um v) * 2 ^ 26 -/ linarith [bdE (k := 0) x x s (by omega) p]
  have a := this x x s; have b := this y y s; suffices |uu x y s| ≤ (uu x x s + uu y y s) / 2 by linarith
  --> a : uu x x s ≤ ↑(um v) * 2 ^ 26;  b : uu y y s ≤ ↑(um v) * 2 ^ 26
  simp only [uu, FS, ← sum_filter]; grw [abs_sum_le_sum_abs, ← sum_add_distrib, sum_div]; gcongr with i
  --> i : K v;  a✝ : i ∈ {a | s = ρ a}  ⊢ |M 0 x i * M 0 y i| ≤ (M 0 x i * M 0 x i + M 0 y i * M 0 y i) / 2
  rw [abs_le]; /-> ⊢ -(… / 2) ≤ M 0 x i * M 0 y i ∧ M 0 x i * M 0 y i ≤ (M 0 x i * M 0 x i + M 0 y i * M 0 y i) / 2 -/ constructor <;> linarith [sq_nonneg (M 0 x i + M 0 y i), sq_nonneg (M 0 x i - M 0 y i)]
lemma rnd {a b : ℕ} {u : ℝ} (h : 0 < b) (g : |u| ≤ b * 2 ^ 26) (e : a = b * 2 ^ 26 + u) : a / b ≤ 2 ^ 27 ∧ |(a / b : ℕ) - 2 ^ 26 - u / b| ≤ 1 :=
  ⟨Nat.div_le_of_le_mul (by rify; linarith [le_abs_self u]), by convert dvE a b h using 2; rw [e]; field_simp; /-> ⊢ (↑(a / b) - 2 ^ 26) * ↑b - u = ↑(a / b) * ↑b - (2 ^ 26 * ↑b + u) -/ ring⟩
lemma rnd2 {a c b : ℕ} {u : ℝ} (h : 0 < b) (g : |u| ≤ b * 2 ^ 26) (e : a - c = b * 2 ^ 26 + u) : (a - c) / b ≤ 2 ^ 27 ∧ |((a - c) / b : ℕ) - 2 ^ 26 - u / b| ≤ 1 := rnd h g (by rwa [Nat.cast_sub]; rify; /-> ⊢ ↑c ≤ ↑a -/ linarith [neg_abs_le u])
lemma urE : ur v x y s ≤ 2 ^ 27 ∧ |ur v x y s - 2 ^ 26 - uu x y s / um v| ≤ 1 := by
  refine rnd2 f2.2.2.2.1 (uuB x y s) ?_
  --> ⊢ ↑(∑ q ∈ range (chi v ↑s), pm22 (Numerics.mt (base v 0 + orb v ↑x) (sh v (ph v ↑x) (att v (↑s) q))) (Numerics.mt (base v 0 + orb v ↑y) (sh v (ph v ↑y) (att v (↑s) q))) + um v * 67108864) - ↑(chi v ↑s * 17592186044416) = ↑(um v) * 2 ^ 26 + uu x y s
  erw [Nat.cast_add, fibN s fun i => pm22 (mf v 0 x i) (mf v 0 y i)]; simp [pmM, FSa, uu]; /-> ⊢ (↑(chi v ↑s) * 2 ^ 44 + FS s fun x_1 => M 0 x x_1 * M 0 y x_1) + ↑(um v) * 67108864 - ↑(chi v ↑s) * 17592186044416 = ↑(um v) * 2 ^ 26 + FS s fun x_1 => M 0 x x_1 * M 0 y x_1 -/ ring
lemma urB : |(ur v x y s - 2 ^ 26 : ℝ)| ≤ 2 ^ 26 := by have := (urE x y s).1; rify at this; simp [abs_le]; /-> this : ↑(ur v ↑x ↑y ↑s) ≤ 2 ^ 27  ⊢ ↑(ur v ↑x ↑y ↑s) ≤ 2 ^ 26 + 2 ^ 26 -/ linarith
def qq (v r x y i j) := let n := ln (cl v r) (rw v i); let u x j p := ur v x j (nth (cl v r) (rw v i) p)
  (∑ p ∈ range n, u x i p * u y j p + (n + nR v) * 4503599627370496 - 67108864 * (∑ p ∈ range n, u x i p + ∑ p ∈ range n, u y j p)) / (nR v * 67108864)
lemma qqE (h : clr (cl v s) = s) : qq v s x y i j ≤ 2 ^ 27 ∧ |(∑ t, if C s t ∧ C (ρ i) t then uu x i t * uu y j t else 0) - Qu v * (qq v s x y i j - 2 ^ 26)| ≤ 5 * Qu v := by
  let F t : ℝ := (ur v x i t - 2 ^ 26) * (ur v y j t - 2 ^ 26)
  let U := ∑ t, if C s t ∧ C (ρ i) t then F t else 0
  have := s.pos; have := (@f2 v _).2.2.2.1
  --> this✝ : 0 < nR v;  this : 0 < um v
  have a : qq v s x y i j ≤ _ ∧ |qq v s x y i j - _ - U / (nR v * 67108864 : ℕ)| ≤ 1 := rnd2 (by omega) (by
    --> ⊢ |U| ≤ ↑(nR v * 67108864) * 2 ^ 26
    refine (abs_sum_le_sum_abs _ _).trans ((sum_le_card_nsmul _ _ (2 ^ 26 * 2 ^ 26) fun t _ => ?_).trans_eq (by simp; /-> ⊢ ↑(nR v) * (2 ^ 26 * 2 ^ 26) = ↑(nR v) * 67108864 * 2 ^ 26 -/ ring))
    --> t : X v;  x✝ : t ∈ univ  ⊢ |if C s t ∧ C (ρ i) t then F ↑t else 0| ≤ 2 ^ 26 * 2 ^ 26
    split; grw [abs_mul, urB, urB]; simp) (by
    simp only [U, ← (lst (ρ i) h).2 F]; simp [F, sub_mul, mul_sub, ← mul_sum, ← sum_mul, rwE]; ring)
  --> a : qq v ↑s ↑x ↑y ↑i ↑j ≤ 2 ^ 27 ∧ |↑(qq v ↑s ↑x ↑y ↑i ↑j) - 2 ^ 26 - U / ↑(nR v * 67108864)| ≤ 1
  have b : |(∑ t, if C s t ∧ C (ρ i) t then uu x i t * uu y j t else 0) - um v ^ 2 * U| ≤ ∑ t : X v, (um v ^ 2 * 2 ^ 28 : ℝ) := by
    rw [mul_sum]; refine errS fun t => ?_; split; swap; /-> t : X v;  h✝ : ¬(C s t ∧ C (ρ i) t)  ⊢ |0 - ↑(um v) ^ 2 * 0| ≤ ↑(um v) ^ 2 * 2 ^ 28 -/ simp
    --> t : X v;  h✝ : C s t ∧ C (ρ i) t  ⊢ |uu x i t * uu y j t - ↑(um v) ^ 2 * F ↑t| ≤ ↑(um v) ^ 2 * 2 ^ 28
    have k (a b c d : ℝ) : |c * d - a * d - b * c| ≤ |c| * |d| + |a| * |d| + |b| * |c| := by grw [abs_sub, abs_sub]; /-> ⊢ |c * d| + |a * d| + |b * c| ≤ |c| * |d| + |a| * |d| + |b| * |c| -/ simp
    have := (k _ _ _ _).trans (show _ ≤ (2 : ℝ) ^ 28 from le_trans (b := 1 * 1 + 2 ^ 26 * 1 + 2 ^ 26 * 1) (by gcongr; exacts [(urE x i t).2, (urE y j t).2, urB x i t, (urE y j t).2, urB y j t, (urE x i t).2]) (by norm_num))
    --> this : |(↑(ur v ↑x ↑i ↑t) - 2 ^ 26 - uu x i t / ↑(um v)) * (↑(ur v ↑y ↑j ↑t) - 2 ^ 26 - uu y j t / ↑(um v)) - (↑(ur v ↑x ↑i ↑t) - 2 ^ 26) * (↑(ur v ↑y ↑j ↑t) - 2 ^ 26 - uu y j t / ↑(um v)) - (↑(ur v ↑y ↑j ↑t) - 2 ^ 26) * (↑(ur v ↑x ↑i ↑t) - 2 ^ 26 - uu x i t / ↑(um v))| ≤ 2 ^ 28
    grw [← this]; nth_rw 2 [← abs_sq]; rw [← abs_mul]; refine (congrArg _ ?_).le; unfold F; field_simp; /-> ⊢ uu x i t * uu y j t - ↑(um v) ^ 2 * (↑(ur v ↑x ↑i ↑t) - 2 ^ 26) * (↑(ur v ↑y ↑j ↑t) - 2 ^ 26) = (↑(um v) * (↑(ur v ↑y ↑j ↑t) - 2 ^ 26) - uu y j t) * (↑(um v) * (↑(ur v ↑x ↑i ↑t) - 2 ^ 26) - uu x i t - ↑(um v) * (↑(ur v ↑x ↑i ↑t) - 2 ^ 26)) - ↑(um v) * (↑(ur v ↑y ↑j ↑t) - 2 ^ 26) * (↑(um v) * (↑(ur v ↑x ↑i ↑t) - 2 ^ 26) - uu x i t) -/ ring
  have c : |um v ^ 2 * U - Qu v * (qq v s x y i j - 2 ^ 26)| ≤ |Qu v| * 1 := by
    grw [← a.2, ← abs_mul, abs_sub_comm]; refine (congrArg _ ?_).le; push_cast [Qu]; /-> ⊢ ↑(nR v) * 67108864 * ↑(um v) * ↑(um v) * (↑(qq v ↑s ↑x ↑y ↑i ↑j) - 2 ^ 26) - ↑(um v) ^ 2 * U = ↑(nR v) * 67108864 * ↑(um v) * ↑(um v) * (↑(qq v ↑s ↑x ↑y ↑i ↑j) - 2 ^ 26 - U / (↑(nR v) * 67108864)) -/ field_simp
  use a.1; grw [abs_sub_le _ (um v ^ 2 * U), b, c]; simp [Qu]; /-> ⊢ ↑(nR v) * (↑(um v) ^ 2 * 2 ^ 28) + ↑(nR v) * 67108864 * ↑(um v) * ↑(um v) ≤ 5 * (↑(nR v) * 67108864 * ↑(um v) * ↑(um v)) -/ linarith
abbrev J (v) [Lev v] := I2 (@mk v _ 1)
def Jf (e : J v) : J v := ⟨(ro e.1.1, π e.1.2.1, π e.1.2.2), by simp [e.2]⟩
def Jt (e : J v) : J v := ⟨(e.1.1, e.1.2.swap), e.2.symm⟩
lemma JfI (n) (e : J v) : (Jf^[n] e).1.2 = (π^[n] e.1.2.1, π^[n] e.1.2.2) := by induction' n with n i generalizing e; rfl; /-> i : ∀ (e : J v), (↑(Jf^[n] e)).2 = (π^[n] (↑e).2.1, π^[n] (↑e).2.2)  ⊢ (↑(Jf^[n + 1] e)).2 = (π^[n + 1] (↑e).2.1, π^[n + 1] (↑e).2.2) -/ exact i _
lemma J1 (e : J v) : e.1.1 = ρ e.1.2.1 := e.2.1
lemma Jc : Cyc (nG v) (@Jf v _) := ⟨cyc.1, by ext <;> simp [J1, JfI, cyc.2]⟩
lemma JS (F : K v → K v → ℝ) : ∑ e : J v, F e.1.2.1 e.1.2.2 = ∑ x, FS (ρ x) (F x) := by
  rw [subS _ fun e : X v × K v × K v => F e.2.1 e.2.2, Fintype.sum_prod_type, sum_comm]; /-> ⊢ (∑ y, ∑ x, if mk 1 (x, y).1 (x, y).2.1 ∧ mk 1 (x, y).1 (x, y).2.2 then F (x, y).2.1 (x, y).2.2 else 0) = ∑ x, FS (ρ x) (F x) -/ simp [mk, ite_and, FS, Fintype.sum_prod_type]
lemma JN (F : ℕ → ℕ → ℕ → ℝ) : ∑ s ∈ range (nR v), ∑ q ∈ range (chi v s), ∑ l ∈ range (chi v s), F s (att v s q) (att v s l) = ∑ e : J v, F (ρ e.1.2.1) e.1.2.1 e.1.2.2 := by
  rw [JS fun x y => F (ρ x) x y, sum_range, sum_congr rfl fun s _ => fib s fun x => ∑ l ∈ _, F s x (att v s l)]
  --> ⊢ (∑ s, FS s fun x => ∑ l ∈ range (chi v ↑s), F (↑s) (↑x) (att v (↑s) l)) = ∑ x, FS (ρ x) fun y => F ↑(ρ x) ↑x ↑y
  simp only [fib, FS]; rw [sum_comm]; /-> ⊢ (∑ y, ∑ x, if x = ρ y then ∑ x_1, if x = ρ x_1 then F ↑x ↑y ↑x_1 else 0 else 0) = ∑ x, ∑ x_1, if ρ x = ρ x_1 then F ↑(ρ x) ↑x ↑x_1 else 0 -/ simp
lemma JR (F : J v → ℝ) (h : ∀ e, F (Jf e) = F e) : ∑ e, F e = nG v * ∑ e : J v, if ph v e.1.2.1 = 0 then F e else 0 := by
  convert sumR (fun x y => if x = y then ∑ e : J v, if e.1.2.1 = x then F e else 0 else 0) (fun x y => by rw [← Jc.bij.sum_comp]; simp only [h]; simp [Jf, cyc.bij.1.eq_iff]) using 1 <;> simp only [sum_ite_eq, mem_univ, if_true]
  --> ⊢ ∑ e, F e = ∑ x, ∑ e, if (↑e).2.1 = x then F e else 0
  · rw [sum_comm]; /-> ⊢ ∑ e, F e = ∑ y, ∑ x, if (↑y).2.1 = x then F y else 0 -/ simp
  --> ⊢ (↑(nG v) * …) = ↑(nG v) * ∑ x, if ph v ↑x = 0 then ∑ e, if (↑e).2.1 = x then F e else 0 else 0
  · symm; rw [← sum_filter, sum_comm]; /-> ⊢ (↑(nG v) * ∑ y, ∑ x with ph v ↑x = 0, if (↑y).2.1 = x then F y else 0) = ↑(nG v) * … -/ simp
lemma Jn : Fintype.card (J v) = ∑ r ∈ range (nR v), chi v r * chi v r := by rify; /-> ⊢ ↑(Fintype.card (J v)) = ∑ x ∈ range (nR v), ↑(chi v x) * ↑(chi v x) -/ simpa using (JN (v := v) 1).symm
def qJ (e i : J v) := qq v (ρ e.1.2.1) e.1.2.1 e.1.2.2 i.1.2.1 i.1.2.2
def TG (v) [Lev v] (g) := ∑ e : J v, if ph v e.1.2.1 = 0 then ∑ i, pm26 (qJ e i) (qJ e (Jt^[g % 2] (Jf^[g / 2] i))) else 0
lemma T4E : ∑ r ∈ range (nR v), T4 v r = ∑ g ∈ range (nG v * 2), TG v g * (2 ^ 96 : ℝ) ^ g := by
  let P r x y g i j : ℝ := pm26 (qq v r x y i j) (if g % 2 = 0 then qq v r x y (sh v (g / 2) i) (sh v (g / 2) j) else qq v r x y (sh v (g / 2) j) (sh v (g / 2) i))
  convert JN (v := v) fun r x y => if ph v x = 0 then ∑ g ∈ range (nG v * 2), (∑ i : J v, P r x y g i.1.2.1 i.1.2.2) * (2 ^ 96) ^ g else 0 using 1
  --> ⊢ ∑ r ∈ range (nR v), T4 v r = ∑ s ∈ range (nR v), ∑ q ∈ range (chi v s), ∑ l ∈ range (chi v s), if ph v (att v s q) = 0 then ∑ g ∈ range (nG v * 2), (∑ i, P s (att v s q) (att v s l) g ↑(↑i).2.1 ↑(↑i).2.2) * (2 ^ 96) ^ g else 0
  · congr! (closePost := false) 1 with r hr; rw [mem_range] at hr; have := (@f2 v _).2.2.1
    --> r : ℕ;  hr : r < nR v;  this : nR v ≤ 1000
    --> ⊢ T4 v r = ∑ q ∈ range (chi v r), ∑ l ∈ range (chi v r), if ph v (att v r q) = 0 then ∑ g ∈ range (nG v * 2), (∑ i, P r (att v r q) (att v r l) g ↑(↑i).2.1 ↑(↑i).2.2) * (2 ^ 96) ^ g else 0
    rw [T4, if_neg (by omega)]; split_ifs with c; swap
    --> c : ¬(r < nR v ∧ clr (cl v r) = r)
    --> ⊢ 0 = ∑ q ∈ range (chi v r), ∑ l ∈ range (chi v r), if ph v (att v r q) = 0 then ∑ g ∈ range (nG v * 2), (∑ i, P r (att v r q) (att v r l) g ↑(↑i).2.1 ↑(↑i).2.2) * (2 ^ 96) ^ g else 0
    · refine (sum_eq_zero fun q h => sum_eq_zero fun _ _ => if_neg fun p => c ⟨hr, ?_⟩).symm
      --> q : ℕ;  h : q ∈ range (chi v r);  x✝ : x✝¹ ∈ range (chi v r);  p : ph v (att v r q) = 0
      --> ⊢ clr (cl v r) = r
      have a := (f4 ⟨r, hr⟩).2.2.1 q (mem_range.1 h); /-> a : att v (↑⟨r, hr⟩) q < nD v ∧ rw v (att v (↑⟨r, hr⟩) q) = ↑⟨r, hr⟩ ∧ slot v (att v (↑⟨r, hr⟩) q) = q -/ simpa [ρ, a.2.1] using clE (x := ⟨_, a.1⟩) p
    --> c : r < nR v ∧ clr (cl v r) = r  ⊢ T4r v r = …
    have w x y g := JN (v := v) fun _ => P r x y g; simp only [← w]
    --> w : ∀ (x y g : ℕ), ∑ s ∈ range (nR v), ∑ q ∈ range (chi v s), ∑ l ∈ range (chi v s), P r x y g (att v s q) (att v s l) = ∑ e, P r x y g ↑(↑e).2.1 ↑(↑e).2.2
    --> ⊢ T4r v r = ∑ x ∈ range (chi v r), ∑ x_1 ∈ range (chi v r), if ph v (att v r x) = 0 then ∑ x_2 ∈ range (nG v * 2), (∑ s ∈ range (nR v), ∑ q ∈ range (chi v s), ∑ l ∈ range (chi v s), P r (att v r x) (att v r x_1) x_2 (att v s q) (att v s l)) * (2 ^ 96) ^ x_2 else 0
    refine sum_congr rfl fun q _ => sum_congr rfl fun l _ => if_congr .rfl ?_ rfl
    --> q : ℕ;  x✝¹ : q ∈ range (chi v r);  l : ℕ;  x✝ : l ∈ range (chi v r)  ⊢ (long)
    beta_reduce; extract_lets q0 qt ac
    --> q0 qt : ℕ → ℕ → ℕ;  ac : ℕ → ℕ → ℕ → ℕ → ℕ
    --> ⊢ ∑ g ∈ range (nG v * 2), (∑ s ∈ range (nR v), ↑(∑ k ∈ range (chi v s), ac (g / 2) (g % 2) s (att v s k))) * (2 ^ 96) ^ g = ∑ x ∈ range (nG v * 2), (∑ s ∈ range (nR v), ∑ q_1 ∈ range (chi v s), ∑ l_1 ∈ range (chi v s), P r (att v r q) (att v r l) x (att v s q_1) (att v s l_1)) * (2 ^ 96) ^ x
    have k (i j : K v) (h : ρ i = ρ j) : qt i (slot v j) = qq v r (att v r q) (att v r l) i j := by
      simp +contextual only [qt, q0, qq, show rw v i = rw v j from congrArg Fin.val h, (f3' j).2.2.2.2.2, if_true]; refine congrArg₂ _ (congrArg₂ _ (congrArg₂ _ ?_ rfl) (congrArg _ (congrArg₂ _ ?_ ?_))) rfl <;> exact (sum_congr rfl fun _ x => by repeat rw [if_pos (mem_range.1 x)])
    push_cast; congr! (closePost := false) 4 with g hg s hs a ha; simp only [mem_range] at hg hs ha
    --> g s a : ℕ;  hg : g < nG v * 2;  hs : s < nR v;  ha : a < chi v s
    --> ⊢ ↑(ac (g / 2) (g % 2) s (att v s a)) = ∑ l_1 ∈ range (chi v s), P r (att v r q) (att v r l) g (att v s a) (att v s l_1)
    have f := (f4 ⟨s, hs⟩).2.2.1
    --> f : ∀ k < chi v ↑⟨s, hs⟩, att v (↑⟨s, hs⟩) k < nD v ∧ rw v (att v (↑⟨s, hs⟩) k) = ↑⟨s, hs⟩ ∧ slot v (att v (↑⟨s, hs⟩) k) = k
    by_cases c : g % 2 = 0 <;> simp only [ac, P, c, if_true, if_false, Nat.cast_sum] <;> congr! (closePost := false) 2 with b hb <;> (
      replace hb := f b (mem_range.1 hb); replace ha := f a ha
      let e : J v := ⟨(⟨s, hs⟩, ⟨_, ha.1⟩, ⟨_, hb.1⟩), Fin.ext ha.2.1.symm, Fin.ext hb.2.1.symm⟩
      have t (e : J v) : ρ e.1.2.1 = ρ e.1.2.2 := (J1 e).symm.trans e.2.2
      have u := t (Jf^[g / 2] e)
      have := And.intro (k _ _ (t e)) (And.intro (k _ _ u) (k _ _ u.symm))
      simp only [JfI, ← shI _ (show g / 2 ≤ nG v by omega), e, hb.2.2] at this; first | exact congrArg₂ pm26 this.1 this.2.1 | exact congrArg₂ pm26 this.1 this.2.2 | rfl)
  --> ⊢ … = ∑ e, if ph v ↑(↑e).2.1 = 0 then ∑ g ∈ range (nG v * 2), (∑ i, P (↑(ρ (↑e).2.1)) (↑(↑e).2.1) (↑(↑e).2.2) g ↑(↑i).2.1 ↑(↑i).2.2) * (2 ^ 96) ^ g else 0
  push_cast [TG, sum_mul]; rw [sum_comm]; refine sum_congr rfl fun e _ => ?_; split; swap; /-> e : J v;  x✝ : e ∈ univ;  h✝ : ¬ph v ↑(↑e).2.1 = 0  ⊢ ∑ x ∈ range (nG v * 2), 0 * (2 ^ 96) ^ x = 0 -/ simp
  --> e : J v;  x✝ : e ∈ univ;  h✝ : ph v ↑(↑e).2.1 = 0
  --> ⊢ ∑ x ∈ range (nG v * 2), (∑ x_1, ↑(pm26 (qJ e x_1) (qJ e (Jt^[x % 2] (Jf^[x / 2] x_1))))) * (2 ^ 96) ^ x = ∑ x ∈ range (nG v * 2), ∑ i, P (↑(ρ (↑e).2.1)) (↑(↑e).2.1) (↑(↑e).2.2) x ↑(↑i).2.1 ↑(↑i).2.2 * (2 ^ 96) ^ x
  simp only [sum_mul]; congr! (closePost := false) 3 with g hg i
  --> g : ℕ;  hg : g ∈ range (nG v * 2);  i : J v;  a✝ : i ∈ univ
  --> ⊢ ↑(pm26 (qJ e i) (qJ e (Jt^[g % 2] (Jf^[g / 2] i)))) = P (↑(ρ (↑e).2.1)) (↑(↑e).2.1) (↑(↑e).2.2) g ↑(↑i).2.1 ↑(↑i).2.2
  rcases g.mod_two_eq_zero_or_one with c | c <;> simp [P, c, qJ, Jt, JfI, shI _ (show g / 2 ≤ nG v by rw [mem_range] at hg; omega)]
lemma dig {b} (n) (f g : ℕ → ℕ) (h : ∀ i, f i < b ∧ g i < b) (e : ∑ i ∈ range n, f i * b ^ i = ∑ i ∈ range n, g i * b ^ i) (i) (l : i < n) : f i = g i :=
  congrArg (fun f => (f ⟨i, l⟩).1) (finFunctionFinEquiv.injective (a₁ := fun i => ⟨_, (h i).1⟩) (a₂ := fun i => ⟨_, (h i).2⟩) (by ext; /-> ⊢ ↑(finFunctionFinEquiv fun i => ⟨f ↑i, ⋯⟩) = ↑(finFunctionFinEquiv fun i => ⟨g ↑i, ⋯⟩) -/ simpa [sum_range] using e))
lemma p26 {a b} (h : a ≤ 2 ^ 27) (g : b ≤ 2 ^ 27) : pm26 a b = (2 ^ 52 + (a - 2 ^ 26) * (b - 2 ^ 26) : ℝ) := (pmE 67108864 h g).trans (by norm_num)
attribute [local irreducible] qq pm26 Tg Qu M in
lemma secE {S} (R : Rep (E2 (A v) (mk 1)) S) : S.Sec (nG v * 2) (Ts v) := by
  obtain ⟨a, b⟩ := L.H.2.2.2.2.2.2.2.1 v L.l
  --> a : ∑ r ∈ range (nR v), T4 v r = ∑ g ∈ range (nG v * 2), Tg v g * (2 ^ 96) ^ g
  --> b : ∑ r ∈ range (nR v), chi v r * chi v r < 524288
  have q (e i : J v) (p : ph v e.1.2.1 = 0) : qJ e i ≤ _ ∧ _ := qqE _ _ _ _ _ (clE p)
  --> q : ∀ (e i : J v), ph v ↑(↑e).2.1 = 0 → qJ e i ≤ 2 ^ 27 ∧ |(∑ t, if C (ρ (↑e).2.1) t ∧ C (ρ (↑i).2.1) t then uu (↑e).2.1 (↑i).2.1 t * uu (↑e).2.2 (↑i).2.2 t else 0) - Qu v * (↑(qq v ↑(ρ (↑e).2.1) ↑(↑e).2.1 ↑(↑e).2.2 ↑(↑i).2.1 ↑(↑i).2.2) - 2 ^ 26)| ≤ 5 * Qu v
  have t := dig (b := 2 ^ 96) (nG v * 2) (TG v) (fun g => tc v g 0 % 2 ^ 48 + tc v g 1 % 2 ^ 48 * 2 ^ 48) (fun g => ⟨by
    --> g : ℕ  ⊢ TG v g < 2 ^ 96
    have : TG v g ≤ ∑ e : J v, ∑ i : J v, 2 ^ 55 := sum_le_sum fun e _ => by
      --> e : J v;  x✝ : e ∈ univ
      --> ⊢ (if ph v ↑(↑e).2.1 = 0 then ∑ i, pm26 (qJ e i) (qJ e (Jt^[g % 2] (Jf^[g / 2] i))) else 0) ≤ ∑ i, 2 ^ 55
      split_ifs with p; refine sum_le_sum fun _ _ => ?_; grw [pm26, Nat.sub_le, (q e _ p).1, (q e _ p).1]; /-> p : ph v ↑(↑e).2.1 = 0;  x✝ : x✝¹ ∈ univ  ⊢ 2 ^ 27 * 2 ^ 27 + 9007199254740992 ≤ 2 ^ 55 -/ all_goals simp
    grw [this]; simp only [sum_const, card_univ, Jn, smul_eq_mul]; grw [b.le]; simp, by omega⟩) (by rw [T4E] at a; unfold Tg at a; /-> a : ∑ g ∈ range (nG v * 2), ↑(TG v g) * (2 ^ 96) ^ g = ∑ g ∈ range (nG v * 2), (↑(tc v g 0 % 281474976710656) + ↑(tc v g 1 % 281474976710656) * 281474976710656) * (2 ^ 96) ^ g  ⊢ ∑ i ∈ range (nG v * 2), TG v i * (2 ^ 96) ^ i = ∑ i ∈ range (nG v * 2), (tc v i 0 % 2 ^ 48 + tc v i 1 % 2 ^ 48 * 2 ^ 48) * (2 ^ 96) ^ i -/ exact_mod_cast a)
  --> t : ∀ i < nG v * 2, TG v i = tc v i 0 % 2 ^ 48 + tc v i 1 % 2 ^ 48 * 2 ^ 48
  have i (a b : J v) : E2 (A v) _ (Jf a) (Jf b) = E2 (A v) _ a b := by simp [E2, Jf, AA, A, T]
  --> i : ∀ (a b : J v), E2 (A v) (mk 1) (Jf a) (Jf b) = E2 (A v) (mk 1) a b
  let Q (e i : J v) := Qu v * (qJ (Jf^[ph v e.1.2.1] e) (Jf^[ph v e.1.2.1] i) - 2 ^ 26)
  have j e i : Q (Jf e) (Jf i) = Q e i := by
    simp only [Q]; rw [← (f3' e.1.2.1).2.1]; simp only [Function.IsPeriodicPt.iterate_mod_apply (congrFun Jc.2 _)]; /-> ⊢ Qu v * (↑(qJ (Jf^[ph v ↑(↑(Jf e)).2.1] (Jf e)) (Jf^[ph v ↑(↑(Jf e)).2.1] (Jf i))) - 2 ^ 26) = Qu v * (↑(qJ (Jf^[ph v (sh v 1 ↑(↑e).2.1) + 1] e) (Jf^[ph v (sh v 1 ↑(↑e).2.1) + 1] i)) - 2 ^ 26) -/ rfl
  have c : Function.Commute (@Jf v _) Jt := fun _ => rfl
  --> c : Function.Commute Jf Jt
  refine R.sec2 (Q := of Q) (η := 5 * Qu v) (Matrix.ext (E2s _)) Jc ⟨by simp, rfl⟩ c i (by simp [E2, Jt, AA, mul_comm]) (fun e b => ?_) fun s _ => le_of_eq ?_
  --> e b : J v  ⊢ |(E2 (A v) (mk 1) ^ 2) e b - of Q e b| ≤ 5 * Qu v
  · have this (n : ℕ) : ∀ e b, (E2 (A v) _ ^ 2) e b = (E2 (A v) _ ^ 2) (Jf^[n] e) (Jf^[n] b) := by
      induction' n with n ih; /-> ⊢ ∀ (e b : I2 (mk 1)), (E2 (A v) (mk 1) ^ 2) e b = (E2 (A v) (mk 1) ^ 2) (Jf^[0] e) (Jf^[0] b) -/ simp
      --> ih : ∀ (e b : I2 (mk 1)), (E2 (A v) (mk 1) ^ 2) e b = (E2 (A v) (mk 1) ^ 2) (Jf^[n] e) (Jf^[n] b)
      --> ⊢ ∀ (e b : I2 (mk 1)), (E2 (A v) (mk 1) ^ 2) e b = (E2 (A v) (mk 1) ^ 2) (Jf^[n + 1] e) (Jf^[n + 1] b)
      intro e b; simp only [Function.iterate_succ_apply, ← ih]; symm; rw [sq, mul_apply, ← Jc.bij.sum_comp]; /-> e b : I2 (mk 1)  ⊢ ∑ i, E2 (A v) (mk 1) (Jf e) (Jf i) * E2 (A v) (mk 1) (Jf i) (Jf b) = (E2 (A v) (mk 1) * E2 (A v) (mk 1)) e b -/ simp [i, mul_apply]
    --> this : ∀ (n : ℕ) (e b : I2 (mk 1)), (E2 (A v) (mk 1) ^ 2) e b = (E2 (A v) (mk 1) ^ 2) (Jf^[n] e) (Jf^[n] b)
    rw [this (ph v e.1.2.1)]
    --> ⊢ |(E2 (A v) (mk 1) ^ 2) (Jf^[ph v ↑(↑e).2.1] e) (Jf^[ph v ↑(↑e).2.1] b) - of Q e b| ≤ 5 * Qu v
    refine le_trans (le_of_eq (congrArg (|· - _|) ?_)) (q _ _ (by rw [JfI, ← shJ]; exact (f3' _).2.2.2.1)).2
    --> ⊢ … = ∑ t, if C (ρ (↑(Jf^[ph v ↑(↑e).2.1] e)).2.1) t ∧ C (ρ (↑(Jf^[ph v ↑(↑e).2.1] b)).2.1) t then uu (↑(Jf^[ph v ↑(↑e).2.1] e)).2.1 (↑(Jf^[ph v ↑(↑e).2.1] b)).2.1 t * uu (↑(Jf^[ph v ↑(↑e).2.1] e)).2.2 (↑(Jf^[ph v ↑(↑e).2.1] b)).2.2 t else 0
    generalize (@Jf v _)^[ph v e.1.2.1] = f
    --> f : J v → J v
    --> ⊢ (E2 (A v) (mk 1) ^ 2) (f e) (f b) = ∑ t, if C (ρ (↑(f e)).2.1) t ∧ C (ρ (↑(f b)).2.1) t then uu (↑(f e)).2.1 (↑(f b)).2.1 t * uu (↑(f e)).2.2 (↑(f b)).2.2 t else 0
    convert I2p (k := 1) (fun t => T _ (f e).1.1 t * T _ (f b).1.1 t) (fun i => M 0 (f e).1.2.1 i * M 0 (f b).1.2.1 i) fun i => M 0 (f e).1.2.2 i * M 0 (f b).1.2.2 i using 2
    --> ⊢ (E2 (A v) (mk 1) ^ 2) (f e) (f b) = ∑ e_1, T (X v) (↑(f e)).1 (↑e_1).1 * T (X v) (↑(f b)).1 (↑e_1).1 * (M 0 (↑(f e)).2.1 (↑e_1).2.1 * M 0 (↑(f b)).2.1 (↑e_1).2.1 * (M 0 (↑(f e)).2.2 (↑e_1).2.2 * M 0 (↑(f b)).2.2 (↑e_1).2.2))
    · rw [sq, mul_apply]; congr! (closePost := false) 1; rw [E2s _ (f b)]; simp only [E2, AA, A, of_apply]; /-> x✝ : I2 (mk 1);  a✝ : x✝ ∈ univ  ⊢ T (X v) (↑(f e)).1 (↑x✝).1 * (M 0 (↑(f e)).2.1 (↑x✝).2.1 * M 0 (↑(f e)).2.2 (↑x✝).2.2) * (T (X v) (↑(f b)).1 (↑x✝).1 * (M 0 (↑(f b)).2.1 (↑x✝).2.1 * M 0 (↑(f b)).2.2 (↑x✝).2.2)) = T (X v) (↑(f e)).1 (↑x✝).1 * T (X v) (↑(f b)).1 (↑x✝).1 * (M 0 (↑(f e)).2.1 (↑x✝).2.1 * M 0 (↑(f b)).2.1 (↑x✝).2.1 * (M 0 (↑(f e)).2.2 (↑x✝).2.2 * M 0 (↑(f b)).2.2 (↑x✝).2.2)) -/ ring
    --> x✝ : X v;  a✝ : x✝ ∈ univ
    --> ⊢ (if C (ρ (↑(f e)).2.1) x✝ ∧ C (ρ (↑(f b)).2.1) x✝ then uu (↑(f e)).2.1 (↑(f b)).2.1 x✝ * uu (↑(f e)).2.2 (↑(f b)).2.2 x✝ else 0) = T (X v) (↑(f e)).1 x✝ * T (X v) (↑(f b)).1 x✝ * ((∑ i, if mk 1 x✝ i then M 0 (↑(f e)).2.1 i * M 0 (↑(f b)).2.1 i else 0) * ∑ i, if mk 1 x✝ i then M 0 (↑(f e)).2.2 i * M 0 (↑(f b)).2.2 i else 0)
    · simp only [T, of_apply, ite_zero_mul_ite_zero, J1]; /-> ⊢ … = (if C (ρ (↑(f e)).2.1) x✝ ∧ C (ρ (↑(f b)).2.1) x✝ then 1 * 1 else 0) * … -/ simp [uu, FS, mk]
  --> s : ℕ;  x✝ : s < nG v * 2
  --> ⊢ 1.002 * ∑ g ∈ range (nG v * 2), co (nG v) s g * ∑ e, ∑ i, of Q e i * of Q e (Jt^[g % 2] (Jf^[g / 2] i)) + 501 * (↑(Fintype.card (J v)) * (5 * Qu v)) ^ 2 = Ts v s
  rw [Jn, Ts]; congr! (closePost := false) 4 with g hg; /-> g : ℕ;  hg : g ∈ range (nG v * 2)  ⊢ co (nG v) s g = Real.cos (Real.pi * (2 * ↑(s / 2 * (g / 2)) / ↑(nG v) + ↑(s % 2 * (g % 2)))) / ↑(nG v * 2) -/ simp [co]
  --> g : ℕ;  hg : g ∈ range (nG v * 2)  ⊢ … = Qu v ^ 2 * (↑(nG v) * Tg v g - Nn v ^ 2 * 4503599627370496)
  have m e := ((Jc.bij.sum_comp fun i => Q (Jf e) i * Q (Jf e) (Jt^[g % 2] (Jf^[g / 2] i)))).symm
  --> m : ∀ (e : J v), ∑ i, Q (Jf e) i * Q (Jf e) (Jt^[g % 2] (Jf^[g / 2] i)) = ∑ i, Q (Jf e) (Jf i) * Q (Jf e) (Jt^[g % 2] (Jf^[g / 2] (Jf i)))
  have z := (Function.Commute.iterate_self (@Jf v _) (g / 2)).eq; have w (x : J v) : Jt^[g % 2] (Jf^[g / 2] (Jf x)) = Jf (Jt^[g % 2] (Jf^[g / 2] x)) := (congrArg _ (z x)).trans (c.iterate_right _ _).symm
  --> z : ∀ (x : J v), Jf^[g / 2] (Jf x) = Jf (Jf^[g / 2] x)
  simp only [w, j] at m
  --> m : ∀ (e : J v), … = ∑ x, Q e x * Q (Jf e) (Jt^[g % 2] (Jf^[g / 2] (Jf x)))
  rw [show Tg v g = TG v g by simp [t g (mem_range.1 hg), Tg], Nn, ← Jn]
  --> ⊢ … = Qu v ^ 2 * (↑(nG v) * ↑(TG v g) - ↑(Fintype.card (J v)) ^ 2 * 4503599627370496)
  have r := JR (v := v) 1 fun _ => rfl
  --> r : ∑ e, 1 e = ↑(nG v) * ∑ e, if ph v ↑(↑e).2.1 = 0 then 1 e else 0
  rw [Pi.one_def, sum_const, card_univ, nsmul_one] at r
  --> r : ↑(Fintype.card (J v)) = ↑(nG v) * ∑ e, if ph v ↑(↑e).2.1 = 0 then (fun x => 1) e else 0
  rw [JR _ fun e => (m e).trans (sum_congr rfl fun x _ => congrArg _ ((congrArg _ (w x)).trans (j _ _))), sq (Nat.cast _)]; nth_rw 1 [r]
  --> ⊢ (↑(nG v) * ∑ e, if ph v ↑(↑e).2.1 = 0 then … else 0) = Qu v ^ 2 * (↑(nG v) * ↑(TG v g) - (↑(nG v) * ∑ e, if ph v ↑(↑e).2.1 = 0 then (fun x => 1) e else 0) * ↑(Fintype.card (J v)) * 4503599627370496)
  push_cast [TG, mul_sum, sum_mul, ← sum_sub_distrib]; refine sum_congr rfl fun e _ => ?_; split_ifs with p; swap; /-> e : J v;  x✝ : e ∈ univ;  p : ¬ph v ↑(↑e).2.1 = 0  ⊢ ↑(nG v) * 0 = Qu v ^ 2 * (↑(nG v) * 0 - ↑(nG v) * 0 * ↑(Fintype.card (J v)) * 4503599627370496) -/ simp
  --> e : J v;  x✝ : e ∈ univ;  p : ph v ↑(↑e).2.1 = 0
  --> ⊢ ↑(nG v) * … = Qu v ^ 2 * (↑(nG v) * ∑ x, ↑(pm26 (qJ e x) (qJ e (Jt^[g % 2] (Jf^[g / 2] x)))) - ↑(nG v) * 1 * ↑(Fintype.card (J v)) * 4503599627370496)
  rw [← card_univ, cast_card]; simp only [mul_sum, sum_mul, ← sum_sub_distrib]; refine sum_congr rfl fun _ _ => ?_
  --> x✝ : x✝¹ ∈ univ
  --> ⊢ ↑(nG v) * (of Q e x✝¹ * of Q e (Jt^[g % 2] (Jf^[g / 2] x✝¹))) = Qu v ^ 2 * (↑(nG v) * ↑(pm26 (qJ e x✝¹) (qJ e (Jt^[g % 2] (Jf^[g / 2] x✝¹)))) - ↑(nG v) * 1 * 1 * 4503599627370496)
  rw [p26 (q e _ p).1 (q e _ p).1]; simp [Q, p]; /-> ⊢ ↑(nG v) * (Qu v * (↑(qJ e x✝¹) - 2 ^ 26) * (Qu v * (↑… - 2 ^ 26))) = Qu v ^ 2 * (↑(nG v) * (2 ^ 52 + (↑(qJ e x✝¹) - 2 ^ 26) * (↑(qJ e (Jt^[g % 2] (Jf^[g / 2] x✝¹))) - 2 ^ 26)) - ↑(nG v) * 4503599627370496) -/ ring
  --> ⊢ ↑(∑ r ∈ range (nR v), chi v r * chi v r) = Nn v
  rfl
lemma exS : ∃ S : ℕ → Sp, (∀ j < 3, ∀ r < 2, VOK (S j) v (2 * j + 1 + r)) ∧ (S 0).Sec (nG v * 2) (Ts v) ∧ ∀ b, 0 < b → ∃ μ, (ST (gp v) (2 * b)).V μ ∧ ∀ j < 3, μ j = (S j).m b := by
  obtain ⟨a, p⟩ := exRep (E2s (@mk v _ 1)); obtain ⟨c, r⟩ := exRep (E2s (@mk v _ 5))
  --> a : Sp;  p : Rep (E2 (A v) (mk 1)) a;  c : Sp;  r : Rep (E2 (A v) (mk 5)) c
  obtain ⟨b, q⟩ := exRep (E := E1 (A v) ρ) fun _ _ => congrArg₂ (· * ·) (Asy _ _) (Asy _ _)
  --> b : Sp;  q : Rep (E1 (A v) ρ) b
  refine ⟨([a, b].getD · c), fun j _ k _ => ?_, secE p, fun n h => ?_⟩
  --> j : ℕ;  x✝¹ : j < 3;  k : ℕ;  x✝ : k < 2  ⊢ VOK ((fun x => [a, b].getD x c) j) v (2 * j + 1 + k)
  · interval_cases j <;> interval_cases k <;> first | exact vec1 q (by decide) | (apply vec2 <;> first | omega | exact p | exact r)
  --> n : ℕ;  h : 0 < n  ⊢ ∃ μ, (ST (gp v) (2 * n)).V μ ∧ ∀ j < 3, μ j = ((fun x => [a, b].getD x c) j).m n
  obtain ⟨e⟩ := (@f2 v _).2.2.2.2.2.1 ▸ iso L.H (@f2 v _).2.2.2.2.2.2
  --> e : Iso (X v) (Ch 3 (Ch (gp v) Bool))
  obtain ⟨μ, u, w⟩ := mps (A v) ρ (mk 1) (mk 5) (by simp [mk]) (by simp [mk]) A0 (e.trans oneI) h
  --> μ : ℕ → ℝ;  u : (ST (gp v) (2 * n)).V μ
  --> w : μ 0 = (E2 (A v) (mk 1) ^ n).trace ∧ μ 1 = (E1 (A v) ρ ^ n).trace ∧ μ 2 = (E2 (A v) (mk 5) ^ n).trace
  exact ⟨μ, u, fun j _ => by interval_cases j <;> simp [w, p.m n h, q.m n h, r.m n h]⟩
end HC

end
end

section -- H.Ce

open Finset Numerics
noncomputable section
namespace HC
def Good (v) (S : ℕ → Sp) := (∀ j < 3, ∀ r < 2, VOK (S j) v (2 * j + 1 + r)) ∧ (S 0).Sec (nG v * 2) (Ts v) ∧ ∀ b, 0 < b → ∃ μ, (ST (gp v) (2 * b)).V μ ∧ ∀ j < 3, μ j = (S j).m b
def O (t p q : ℕ) : Sp := if t = 0 then ST p q else @Classical.epsilon _ ⟨ST 0⟩ (Good p) q
variable {f j t p q r s : ℕ} {S : Sp} {a b : ℝ}
lemma good (H : Facts) (h : p < nL) : Good p (O 1 p) := Classical.epsilon_spec (p := Good p) (@exS p ⟨H, h⟩)
def Hs (S : Sp) (r s : ℕ) (b : ℝ) := (∀ i, S.cl i = r → Sn s * S.l i ≤ b) ∧ ∀ c, 1 < c → r = 2 * c → Sn s * S.m c ≤ b
def Ho (t p q r s : ℕ) (b : ℝ) := if t = 0 ∧ 2 < r then Sn s * Z p q r ≤ b else Hs (O t p q) r s b
lemma hZ (h : Ho 0 p q r 1 b) (g : 2 < r := by omega) : Z p q r ≤ b := by simpa [Ho, g, Sn] using h
lemma hS (h : Ho t p q r s b) : Hs (O t p q) r s b := by
  unfold Ho at h; split_ifs at h with g; swap; /-> g : ¬(t = 0 ∧ 2 < r);  h : Hs (O t p q) r s b -/ exact h
  --> g : t = 0 ∧ 2 < r;  h : Sn s * Z p q r ≤ b
  exact ⟨fun i e => by have := Sp.cl_lt _ i; omega, fun c _ e => by rwa [O, if_pos g.1, STm (by omega), ← e]⟩
lemma mkC (g : r < 3) (h : ∀ i, (O t p q).cl i = r → Sn s * (O t p q).l i ≤ b) : Ho t p q r s b := by rw [Ho, if_neg (by omega)]; /-> ⊢ Hs (O t p q) r s b -/ exact ⟨h, by omega⟩
lemma mkM {c} (e : r = 2 * c) (g : 2 < r) (h : Sn s * (O t p q).m c ≤ b) : Ho t p q r s b := by
  unfold Ho; split_ifs with k; /-> k : t = 0 ∧ 2 < r  ⊢ Sn s * Z p q r ≤ b -/ rwa [O, if_pos k.1, STm (by omega), ← e] at h
  --> k : ¬(t = 0 ∧ 2 < r)  ⊢ Hs (O t p q) r s b
  exact ⟨fun i e => by have := Sp.cl_lt _ i; omega, fun d _ _ => by rwa [show d = c by omega]⟩
def IH (f) := ∀ g < f, Ho (fh g 1) (fh g 2) (fh g 3) (fh g 4) (fh g 5) (Bd g)
lemma okH (I : IH f) (h : ok f j t p q r s = 1) : Ho t p q r s (Rb f j) := by
  simp only [ok, okg, ← ite_and, one_ne_zero.ite_eq_left_iff] at h
  obtain ⟨a, rfl, rfl, ⟨rfl, rfl, rfl⟩ | ⟨b, c, d, e⟩⟩ := h <;> have := I _ a; /-> a : rf f j < f;  this : Ho (fh (rf f j) 1) (fh (rf f j) 2) (fh (rf f j) 3) (fh (rf f j) 4) (fh (rf f j) 5) (Bd (rf f j))  ⊢ Ho (fh (rf f j) 1) (fh (rf f j) 2) (fh (rf f j) 3) (fh (rf f j) 4) (fh (rf f j) 5) (Rb f j) -/ exact this
  --> a : rf f j < f;  b : fh (rf f j) 1 = 0;  c : 2 < fh (rf f j) 4;  d : 2 < r
  --> e : fh (rf f j) 2 = p ∧ fh (rf f j) 3 = r ∧ fh (rf f j) 4 = q ∨ fh (rf f j) 2 = q ∧ fh (rf f j) 3 = p ∧ fh (rf f j) 4 = r ∨ fh (rf f j) 2 = q ∧ fh (rf f j) 3 = r ∧ fh (rf f j) 4 = p ∨ fh (rf f j) 2 = r ∧ fh (rf f j) 3 = p ∧ fh (rf f j) 4 = q ∨ fh (rf f j) 2 = r ∧ fh (rf f j) 3 = q ∧ fh (rf f j) 4 = p
  --> this : Ho (fh (rf f j) 1) (fh (rf f j) 2) (fh (rf f j) 3) (fh (rf f j) 4) (fh (rf f j) 5) (Bd (rf f j))
  --> ⊢ Ho (fh (rf f j) 1) p q r (fh (rf f j) 5) (Rb f j)
  rw [Ho, if_pos (by omega)] at this ⊢; refine le_trans (le_of_eq (congrArg _ ?_)) this
  --> this : Sn (fh (rf f j) 5) * Z (fh (rf f j) 2) (fh (rf f j) 3) (fh (rf f j) 4) ≤ Bd (rf f j)
  --> ⊢ Z p q r = Z (fh (rf f j) 2) (fh (rf f j) 3) (fh (rf f j) 4)
  rcases e with e | e | e | e | e <;> simp only [e] <;> clear * - <;> grind only [Z12, Z23]
abbrev SF (f) := O (fh f 1) (fh f 2) (fh f 3)
lemma meH (I : IH f) (h : me f j r s = 1) : Hs (SF f) r s (Rb f j) := hS (okH I h)
lemma un {P} [Decidable P] (h : (if P then 1 else 0) = 1) : P := by grind
lemma bx {R : ℕ → ℝ} (h : ∀ j < 6, Hs S (j / 2) (j % 2) (R j)) (i) : -S.l i ≤ R (2 * S.cl i) ∧ S.l i ≤ R (2 * S.cl i + 1) := by
  have := S.cl_lt i
  --> this : S.cl i < 3
  simpa [Sn] using And.intro ((h (2 * S.cl i) (by omega)).1 i (by omega)) ((h (2 * S.cl i + 1) (by omega)).1 i (by omega))
lemma boxH (I : IH f) (h : Numerics.box f t p q = 1) (i) : |(O t p q).l i| ≤ Ll f 0 :=
  have := Sp.cl_lt _ i; have a := bx (fun j l => hS (okH I (un h j l).1)) i
  abs_le'.2 ⟨a.2.trans (un h _ (by omega)).2, a.1.trans (un h _ (by omega)).2⟩
@[simp] lemma clt : S.cl S.t = 0 := if_pos rfl
@[simp] lemma clb : S.cl S.b = 1 := by simp [Sp.cl, S.ne.symm]
def TB (S : Sp) (a b : ℝ) := ∀ c, Even c → a ^ c ≤ S.l S.t ^ c ∧ b ^ c ≤ S.l S.b ^ c
lemma tbH (I : IH f) (h : tb f = 1) : TB (SF f) (Ll f 0) (Ll f 1) := fun n e => by
  --> ⊢ Ll f 0 ^ n ≤ (SF f).l (SF f).t ^ n ∧ Ll f 1 ^ n ≤ (SF f).l (SF f).b ^ n
  obtain ⟨a, b, c, d, g⟩ := un h
  --> a : me f 0 0 0 = 1;  b : 0 ≤ Ll f 0;  c : Ll f 0 ≤ -Rb f 0;  d : 0 ≤ Ll f 1
  --> g : Ll f 1 = 0 ∨ me f 1 1 1 = 1 ∧ Ll f 1 ≤ -Rb f 1
  simp only [← e.pow_abs (Sp.l _ _)]; constructor <;> gcongr
  --> ⊢ Ll f 0 ≤ |(SF f).l (SF f).t|
  · have := (meH I a).1 _ clt; simp [Sn] at this; /-> this : -(SF f).l (SF f).t ≤ Rb f 0 -/ grind
  --> ⊢ Ll f 1 ≤ |(SF f).l (SF f).b|
  rcases g with g | g; simp [g]; have := (meH I g.1).1 _ clb; simp [Sn] at this; /-> g : me f 1 1 1 = 1 ∧ Ll f 1 ≤ -Rb f 1;  this : (SF f).l (SF f).b ≤ Rb f 1 -/ grind
def Po (f e : ℕ) (x : ℝ) := ∑ j ∈ range (nt f + 1), Yc f j * x ^ (ex f j - e)
lemma lowH {e L} (n) (h : low n f e s L a b = 1) (p : 0 ≤ a) (x) (l : a ≤ x) (u : x ≤ b) : L ≤ Po f e (Sn s * x) := by
  induction' n with n ih generalizing a b <;> rw [low] at h; /-> h : (if 0 = 0 then 0 else if L ≤ ∑ j ∈ range (nt f + 1), Yc f j * Sn s ^ (ex f j - e) * a ^ (ex f j - e) ∧ L ≤ ∑ j ∈ range (nt f + 1), Tn (Yc f j * Sn s ^ (ex f j - e)) (ex f j - e) a b then 1 else if low (0 - 1) f e s L a ((a + b) / 2) = 1 ∧ low (0 - 1) f e s L ((a + b) / 2) b = 1 then 1 else 0) = 1 -/ simp at h
  --> ih : ∀ {a b : ℝ}, low n f e s L a b = 1 → 0 ≤ a → a ≤ x → x ≤ b → L ≤ Po f e (Sn s * x)
  --> h : (if n + 1 = 0 then 0 else if L ≤ ∑ j ∈ range (nt f + 1), Yc f j * Sn s ^ (ex f j - e) * a ^ (ex f j - e) ∧ L ≤ ∑ j ∈ range (nt f + 1), Tn (Yc f j * Sn s ^ (ex f j - e)) (ex f j - e) a b then 1 else if low (n + 1 - 1) f e s L a ((a + b) / 2) = 1 ∧ low (n + 1 - 1) f e s L ((a + b) / 2) b = 1 then 1 else 0) = 1
  rw [if_neg n.add_one_ne_zero] at h; split at h; swap
  --> h✝ : ¬(L ≤ ∑ j ∈ range (nt f + 1), Yc f j * Sn s ^ (ex f j - e) * a ^ (ex f j - e) ∧ L ≤ ∑ j ∈ range (nt f + 1), Tn (Yc f j * Sn s ^ (ex f j - e)) (ex f j - e) a b)
  --> h : (if … then 1 else 0) = 1
  · rcases le_total x ((a + b) / 2) with c | c; /-> c : x ≤ (a + b) / 2 -/ exacts [ih (un h).1 p l c, ih (un h).2 (by linarith) c u]
  --> h✝ : L ≤ ∑ j ∈ range (nt f + 1), Yc f j * Sn s ^ (ex f j - e) * a ^ (ex f j - e) ∧ L ≤ ∑ j ∈ range (nt f + 1), Tn (Yc f j * Sn s ^ (ex f j - e)) (ex f j - e) a b
  --> h : 1 = 1
  rename_i g; have ab := l.trans u; obtain ⟨v, w, v0, w0, k, rfl⟩ := Icc_subset_segment ⟨l, u⟩
  --> g : L ≤ ∑ j ∈ range (nt f + 1), Yc f j * Sn s ^ (ex f j - e) * a ^ (ex f j - e) ∧ L ≤ ∑ j ∈ range (nt f + 1), Tn (Yc f j * Sn s ^ (ex f j - e)) (ex f j - e) a b
  --> ab : a ≤ b;  v w : ℝ;  v0 : 0 ≤ v;  w0 : 0 ≤ w;  k : v + w = 1
  --> ih : ∀ {a_1 b_1 : ℝ}, low n f e s L a_1 b_1 = 1 → 0 ≤ a_1 → a_1 ≤ v • a + w • b → v • a + w • b ≤ b_1 → L ≤ Po f e (Sn s * (v • a + w • b))
  --> l : a ≤ v • a + w • b;  u : v • a + w • b ≤ b  ⊢ L ≤ Po f e (Sn s * (v • a + w • b))
  grw [← one_mul L, ← k, add_mul, mul_le_mul_of_nonneg_left g.1 v0, g.2, mul_sum, mul_sum, ← sum_add_distrib]
  --> ⊢ ∑ x ∈ range (nt f + 1), (v * (Yc f x * Sn s ^ (ex f x - e) * a ^ (ex f x - e)) + w * Tn (Yc f x * Sn s ^ (ex f x - e)) (ex f x - e) a b) ≤ Po f e (Sn s * (v • a + w • b))
  refine sum_le_sum fun j _ => ?_; rw [mul_pow, ← mul_assoc (Yc f j), Tn]; generalize ex f j - e = c; generalize Yc f j * _ = y
  --> j : ℕ;  x✝ : j ∈ range (nt f + 1);  c : ℕ;  y : ℝ
  --> ⊢ v * (y * a ^ c) + w * min (y * b ^ c) (y * (a ^ c + ↑c * a ^ (c - 1) * (b - a))) ≤ y * (v • a + w • b) ^ c
  have c1 := (convexOn_pow c).2 p (p.trans ab) v0 w0 k
  --> c1 : (fun x => x ^ c) (v • a + w • b) ≤ v • (fun x => x ^ c) a + w • (fun x => x ^ c) b
  have c2 := pow_add_mul_le_add_pow p (b := w * (b - a)) (by nlinarith) c
  --> c2 : a ^ c + ↑c * a ^ (c - 1) * (w * (b - a)) ≤ (a + w * (b - a)) ^ c
  obtain rfl := eq_sub_of_add_eq k
  --> v0 : 0 ≤ 1 - w;  k : 1 - w + w = 1
  --> ih : ∀ {a_1 b_1 : ℝ}, low n f e s L a_1 b_1 = 1 → 0 ≤ a_1 → a_1 ≤ (1 - w) • a + w • b → (1 - w) • a + w • b ≤ b_1 → L ≤ Po f e (Sn s * ((1 - w) • a + w • b))
  --> l : a ≤ (1 - w) • a + w • b;  u : (1 - w) • a + w • b ≤ b
  --> c1 : (fun x => x ^ c) ((1 - w) • a + w • b) ≤ (1 - w) • (fun x => x ^ c) a + w • (fun x => x ^ c) b
  --> ⊢ (1 - w) * (y * a ^ c) + … ≤ y * ((1 - w) • a + w • b) ^ c
  rw [show (1 - w) • a + w • b = a + w * (b - a) by simp; ring] at c1 ⊢; simp only [smul_eq_mul] at c1
  --> c1 : (a + w * (b - a)) ^ c ≤ (1 - w) * a ^ c + w * b ^ c  ⊢ … ≤ y * (a + w * (b - a)) ^ c
  rcases le_total y 0 with c | c; grw [min_le_left]; linarith [mul_le_mul_of_nonpos_left c1 c]; grw [min_le_right, ← c2]; /-> c2 : a ^ c✝ + ↑c✝ * a ^ (c✝ - 1) * (w * (b - a)) ≤ (a + w * (b - a)) ^ c✝;  c1 : (a + w * (b - a)) ^ c✝ ≤ (1 - w) * a ^ c✝ + w * b ^ c✝;  c : 0 ≤ y  ⊢ (1 - w) * (y * a ^ c✝) + w * (y * (a ^ c✝ + ↑c✝ * a ^ (c✝ - 1) * (b - a))) ≤ y * (a ^ c✝ + ↑c✝ * a ^ (c✝ - 1) * (w * (b - a))) -/ linarith
lemma polH {e L x} (h : pol f e L a b = 1) (l : -x ≤ a) (u : x ≤ b) : L ≤ Po f e x := by
  rcases le_total 0 x with c | c
  --> c : 0 ≤ x
  · simpa [Sn] using lowH _ ((un h).1.resolve_left (by linarith)) (by simp) x (max_le (by linarith) c) u
  --> c : x ≤ 0
  · simpa [Sn] using lowH _ ((un h).2.resolve_left (by linarith)) (by simp) (-x) (by simp [u, c]) l
lemma lpH (I : IH f) (h : Numerics.lp f = 1) (g : fh f 4 + fh f 5 = 0 → (SF f).l (SF f).t ≤ -Bd f) (i) : -(SF f).l i ≤ Rb f (2 * (SF f).cl i) ∧ (SF f).l i ≤ Hi f ((SF f).cl i) ∧ Po f 0 ((SF f).l i) - Ll f ((SF f).cl i) ∈ Set.Icc 0 (Sl f + Yc f 0 * (SF f).m (ex f 0)) := by
  obtain ⟨a, b, c, d, e⟩ := un h
  --> a : ∀ j < 6, me f j (j / 2) (j % 2) = 1
  --> b : ∀ j < nt f, 1 < ex f (j + 1) ∧ me f (j + 6) (2 * ex f (j + 1)) (if Yc f (j + 1) < 0 then 0 else 1) = 1
  --> c : ex f 1 % 2 = 0;  d : ∀ j < nt f + 1, ex f 1 ≤ ex f j
  --> e : ∀ c < 3, pol f (if c = 2 then ex f 1 else 0) (Ll f c) (Rb f (2 * c)) (Hi f c) = 1
  replace a := bx fun j l => meH I (a j l); replace b j l := (meH I (b j (mem_range.1 l)).2).2 _ (b j (mem_range.1 l)).1 rfl
  --> a : ∀ (i : (SF f).ι), -(SF f).l i ≤ Rb f (2 * (SF f).cl i) ∧ (SF f).l i ≤ Rb f (2 * (SF f).cl i + 1)
  --> b : ∀ j ∈ range (nt f), Sn (if Yc f (j + 1) < 0 then 0 else 1) * (SF f).m (ex f (j + 1)) ≤ Rb f (j + 6)
  revert i; generalize SF f = S at *; intro i
  --> S : Sp;  g : fh f 4 + fh f 5 = 0 → S.l S.t ≤ -Bd f
  --> a : ∀ (i : S.ι), -S.l i ≤ Rb f (2 * S.cl i) ∧ S.l i ≤ Rb f (2 * S.cl i + 1)
  --> b : ∀ j ∈ range (nt f), Sn (if Yc f (j + 1) < 0 then 0 else 1) * S.m (ex f (j + 1)) ≤ Rb f (j + 6)
  --> i : S.ι
  --> ⊢ -S.l i ≤ Rb f (2 * S.cl i) ∧ S.l i ≤ Hi f (S.cl i) ∧ Po f 0 (S.l i) - Ll f (S.cl i) ∈ Set.Icc 0 (Sl f + Yc f 0 * S.m (ex f 0))
  have u i : S.l i ≤ Hi f (S.cl i) := by unfold Hi; split_ifs with k; /-> k : fh f 4 + fh f 5 = 0  ⊢ S.l i ≤ min (Rb f (2 * S.cl i + 1)) (-Bd f) -/ exacts [le_min (a i).2 ((S.ht i).trans (g k)), (a i).2]
  have p i : 0 ≤ Po f 0 (S.l i) - Ll f (S.cl i) := by
    have := polH (e _ (S.cl_lt i)) (a i).1 (u i); split_ifs at this with k; swap; /-> k : ¬S.cl i = 2;  this : Ll f (S.cl i) ≤ Po f 0 (S.l i) -/ linarith
    --> k : S.cl i = 2;  this : Ll f (S.cl i) ≤ Po f (ex f 1) (S.l i)
    rw [Ll, if_pos k] at this ⊢; refine (mul_nonneg this ((Nat.even_iff.2 c).pow_nonneg (S.l i))).trans_eq ?_
    --> this : 0 ≤ Po f (ex f 1) (S.l i)  ⊢ Po f (ex f 1) (S.l i) * S.l i ^ ex f 1 = Po f 0 (S.l i) - 0
    simp +contextual only [Po, sum_mul, mul_assoc, ← pow_add, mem_range, d, Nat.sub_add_cancel, sub_zero, Nat.sub_zero]; /-> ⊢ ∑ x ∈ range (nt f + 1), Yc f x * S.l i ^ (ex f x - ex f 1 + ex f 1) = ∑ x ∈ range (nt f + 1), Yc f x * S.l i ^ ex f x -/ exact sum_congr rfl fun j l => by rw [Nat.sub_add_cancel (d j (mem_range.1 l))]
  refine ⟨(a i).1, u i, p i, (single_le_sum (fun i _ => p i) (mem_univ i)).trans ?_⟩
  --> ⊢ ∑ x, (Po f 0 (S.l x) - Ll f (S.cl x)) ≤ Sl f + Yc f 0 * S.m (ex f 0)
  rw [sum_sub_distrib, Fintype.sum_eq_add (f := fun i => Ll f _) _ _ S.ne (by simp +contextual [Sp.cl, Ll])]
  --> ⊢ ∑ x, Po f 0 (S.l x) - (Ll f (S.cl S.t) + Ll f (S.cl S.b)) ≤ Sl f + Yc f 0 * S.m (ex f 0)
  unfold Po Sl; rw [sum_comm, sum_range_succ']; simp [← mul_sum, ← Sp.m.eq_1]
  --> ⊢ ∑ x ∈ range (nt f), Yc f (x + 1) * S.m (ex f (x + 1)) + Yc f 0 * S.m (ex f 0) ≤ ∑ j ∈ range (nt f), |Yc f (j + 1)| * Rb f (j + 6) - Ll f 0 - Ll f 1 + Yc f 0 * S.m (ex f 0) + (Ll f 0 + Ll f 1)
  suffices ∑ j ∈ range (nt f), Yc f (j + 1) * S.m (ex f (j + 1)) ≤ ∑ j ∈ range (nt f), |Yc f (j + 1)| * Rb f (j + 6) by linarith
  gcongr 1 with j l; grw [← b j l]; split_ifs with z; simp [Sn, abs_of_neg z]; /-> j : ℕ;  l : j ∈ range (nt f);  z : ¬Yc f (j + 1) < 0  ⊢ Yc f (j + 1) * S.m (ex f (j + 1)) ≤ |Yc f (j + 1)| * (Sn 1 * S.m (ex f (j + 1))) -/ simp [Sn, abs_of_nonneg (not_lt.1 z)]
lemma vcH {n} (H : Facts) (I : IH f) (h : vc f n = 1) (l : 1 < n) : ∃ μ, (SF f).V μ ∧ μ 0 ≤ Uv f 0 ∧ Sn (fh f 4) * μ 1 ≤ Uv f 1 ∧ (2 < n → μ 2 ≤ Uv f 2) := by
  obtain ⟨r, h⟩ := un h; by_cases t : fh f 1 = 0 <;> simp only [SF, O, Uv, t, if_true, if_false] at h ⊢
  --> r : fh f 4 < 2;  t : fh f 1 = 0
  --> h : ex f 0 < nL ∧ gp (ex f 0) = fh f 2 ∧ fh f 3 % 2 = 0 ∧ 2 < fh f 3 ∧ ∀ j < n, ok f j 1 (ex f 0) j (fh f 3) (if j = 1 then fh f 4 else 1) = 1
  --> ⊢ ∃ μ, (ST (fh f 2) (fh f 3)).V μ ∧ μ 0 ≤ Rb f 0 ∧ Sn (fh f 4) * μ 1 ≤ Rb f 1 ∧ (2 < n → μ 2 ≤ Rb f 2)
  · obtain ⟨a, b, c, d, e⟩ := h; obtain ⟨μ, u, w⟩ := (good H a).2.2 (fh f 3 / 2) (by omega)
    --> h : vc f n = 1;  a : ex f 0 < nL;  b : gp (ex f 0) = fh f 2;  c : fh f 3 % 2 = 0;  d : 2 < fh f 3
    --> e : ∀ j < n, ok f j 1 (ex f 0) j (fh f 3) (if j = 1 then fh f 4 else 1) = 1;  μ : ℕ → ℝ
    --> u : (ST (gp (ex f 0)) (2 * (fh f 3 / 2))).V μ;  w : ∀ j < 3, μ j = (O 1 (ex f 0) j).m (fh f 3 / 2)
    replace e j l := (hS (okH I (e j l))).2 (fh f 3 / 2) (by omega) (by omega)
    --> e : ∀ j < n, Sn (if j = 1 then fh f 4 else 1) * (O 1 (ex f 0) j).m (fh f 3 / 2) ≤ Rb f j
    exact ⟨μ, by convert u <;> omega, by simpa [w, Sn] using e 0 (by omega), by simpa [w] using e 1 l, fun l => by simpa [w, Sn] using e 2 l⟩
  --> r : fh f 4 < 2;  t : ¬fh f 1 = 0;  h : fh f 2 < nL ∧ fh f 3 < 3 ∧ (n = 2 ∨ fh f 3 ≠ 1)  ⊢ (long)
  obtain ⟨μ, u, a, b, c⟩ := (good H h.1).1 _ h.2.1 _ r
  --> μ : ℕ → ℝ;  u : (O 1 (fh f 2) (fh f 3)).V μ;  a : μ 0 = Mu (fh f 2) (2 * fh f 3 + 1 + fh f 4) 0
  --> b : μ 1 = (if 2 * fh f 3 + 1 + fh f 4 = 4 then -1 else 1) * Mu (fh f 2) (2 * fh f 3 + 1 + fh f 4) 1
  --> c : ¬(2 * fh f 3 + 1 + fh f 4 = 3 ∨ 2 * fh f 3 + 1 + fh f 4 = 4) → μ 2 ≤ Mu (fh f 2) (2 * fh f 3 + 1 + fh f 4) 2
  --> ⊢ (long)
  exact ⟨μ, u, by simp [a], by rw [b, mul_assoc], fun _ => by simpa using c (by omega)⟩
lemma ext1 {i} (h : S.cl i = r) (l : r < 2) (j) : Sn r * S.l i ≤ Sn r * S.l j ∧ (j = i ∨ S.cl j = 2 ∨ S.cl j = 1 - r) := by have := S.ht j; have := S.hb j; subst h; unfold Sp.cl at *; /-> this✝ : S.l j ≤ S.l S.t;  this : S.l S.b ≤ S.l j;  l : (if i = S.t then 0 else if i = S.b then 1 else 2) < 2  ⊢ Sn (if i = S.t then 0 else if i = S.b then 1 else 2) * S.l i ≤ Sn (if i = S.t then 0 else if i = S.b then 1 else 2) * S.l j ∧ (j = i ∨ (if j = S.t then 0 else if j = S.b then 1 else 2) = 2 ∨ (if j = S.t then 0 else if j = S.b then 1 else 2) = 1 - if i = S.t then 0 else if i = S.b then 1 else 2) -/ split_ifs at l ⊢ <;> simp_all [Sn]
lemma secH {n T c} (h : S.Sec n T) (g : TB S a b) (k : ∀ u < n, T u < c + (if u = 0 then a ^ 4 else 0) + (if u = s then b ^ 4 else 0) ∧ (u = 0 ∨ T u < a ^ 4) ∧ (b = 0 ∨ u = s ∨ T u < b ^ 4 + if u = 0 then a ^ 4 else 0)) (i) (e : S.cl i = 2 ∨ S.cl i = 1 ∧ b = 0) : S.l i ^ 4 ≤ c := by
  obtain ⟨w, o, h⟩ := h; replace g := g 4 (by decide); have ne := S.ne.symm
  --> w : ℕ → S.ι → ℝ;  o : ∀ (i : S.ι), ∑ s ∈ range n, w s i = 1
  --> h : ∀ s < n, ∑ i, w s i * S.l i ^ 4 ≤ T s ∧ ∀ (i : S.ι), w s i ≠ 0 → ∀ (I : Finset S.ι), i ∉ I → (∀ j ∈ I, w s j = 0 ∨ w s j = 1) → S.l i ^ 4 + ∑ j ∈ I, w s j * S.l j ^ 4 ≤ T s
  --> g : a ^ 4 ≤ S.l S.t ^ 4 ∧ b ^ 4 ≤ S.l S.b ^ 4;  ne : S.b ≠ S.t
  have d i s (z : ∀ u < n, w u i ≠ 0 → u = s) u (l : u < n) : w u i = if u = s then 1 else 0 := by
    clear * - z l o; split; rw [← o i, sum_eq_single u] <;> grind; /-> h✝ : ¬u = s  ⊢ w u i = 0 -/ grind
  have t := d S.t 0 fun u l z => by have := (h u l).2 _ z ∅; simp at this; have := (k u l).2.1; clear h d k; /-> u : ℕ;  l : u < n;  z : w u S.t ≠ 0;  this✝ : S.l S.t ^ 4 ≤ T u;  this : u = 0 ∨ T u < a ^ 4  ⊢ u = 0 -/ grind
  --> t : ∀ u < n, w u S.t = if u = 0 then 1 else 0
  obtain ⟨u, l, z⟩ := exists_ne_zero_of_sum_ne_zero ((o i).trans_ne one_ne_zero); rw [mem_range] at l
  --> u : ℕ;  l : u < n;  z : w u i ≠ 0
  have x := (h u l).2 _ z; have := (k u l).1; unfold Sp.cl at e; by_cases b0 : b = 0
  --> e : (if i = S.t then 0 else if i = S.b then 1 else 2) = 2 ∨ (if i = S.t then 0 else if i = S.b then 1 else 2) = 1 ∧ b = 0
  --> x : ∀ (I : Finset S.ι), i ∉ I → (∀ j ∈ I, w u j = 0 ∨ w u j = 1) → S.l i ^ 4 + ∑ j ∈ I, w u j * S.l j ^ 4 ≤ T u
  --> this : T u < (c + if u = 0 then a ^ 4 else 0) + if u = s then b ^ 4 else 0;  b0 : b = 0
  · specialize x {S.t}; simp [t u l] at x; clear h d k; /-> x : ¬i = S.t → ¬u = 0 ∨ u = 0 → (S.l i ^ 4 + if u = 0 then S.l S.t ^ 4 else 0) ≤ T u -/ grind
  --> e : (if i = S.t then 0 else if i = S.b then 1 else 2) = 2 ∨ (if i = S.t then 0 else if i = S.b then 1 else 2) = 1 ∧ b = 0
  --> x : ∀ (I : Finset S.ι), i ∉ I → (∀ j ∈ I, w u j = 0 ∨ w u j = 1) → S.l i ^ 4 + ∑ j ∈ I, w u j * S.l j ^ 4 ≤ T u
  --> this : T u < (c + if u = 0 then a ^ 4 else 0) + if u = s then b ^ 4 else 0;  b0 : ¬b = 0
  have y := d S.b s fun u l z => by have := (h u l).2 _ z {S.t}; simp [t u l] at this; have := (k u l).2.2; clear h d k x; /-> l✝ : u✝ < n;  z✝ : w u✝ i ≠ 0;  this✝¹ : T u✝ < (c + if u✝ = 0 then a ^ 4 else 0) + if u✝ = s then b ^ 4 else 0;  z : w u S.b ≠ 0;  this✝ : ¬S.b = S.t → ¬u = 0 ∨ u = 0 → (S.l S.b ^ 4 + if u = 0 then S.l S.t ^ 4 else 0) ≤ T u;  this : b = 0 ∨ u = s ∨ T u < b ^ 4 + if u = 0 then a ^ 4 else 0  ⊢ u = s -/ grind
  --> y : ∀ u < n, w u S.b = if u = s then 1 else 0
  specialize x {S.b, S.t}; simp [t u l, y u l, ne] at x; clear h d k; /-> x : ¬i = S.b → ¬i = S.t → ¬u = s ∨ u = s → ¬u = 0 ∨ u = 0 → S.l i ^ 4 + ((if u = s then S.l S.b ^ 4 else 0) + if u = 0 then S.l S.t ^ 4 else 0) ≤ T u -/ grind
lemma allH (H : Facts) : IH (nF - 1) := fun f => by
  --> ⊢ f < nF - 1 → Ho (fh f 1) (fh f 2) (fh f 3) (fh f 4) (fh f 5) (Bd f)
  induction' f using Nat.strong_induction_on with f I; intro l
  --> I : ∀ m < f, m < nF - 1 → Ho (fh m 1) (fh m 2) (fh m 3) (fh m 4) (fh m 5) (Bd m);  l : f < nF - 1
  replace I : IH f := fun g h => I g h (h.trans l)
  rcases H.2.2.2.2.2.2.2.2.1 f l with ⟨-, a, b, c, d, e⟩ | ⟨k, a, b, c⟩ | ⟨k, a, b, c, d⟩ | ⟨-, a, b, c, d⟩ | ⟨-, a, b, c, d, e, g, h, k, m, n⟩ | ⟨-, a, b, c, d, e, g, h, k, m⟩ | ⟨-, a, b, c, d, e, g, h, k⟩ | ⟨-, a, b, c, d, e⟩ | ⟨-, a, b, c, d, e, g, h, k⟩ | ⟨-, a, b, c, d, e, g, h⟩ | ⟨-, a, b, c, d, e, g⟩
  --> a : fh f 4 < 3;  b : 0 < ex f 0;  c : me f 0 (2 * (2 * ex f 0)) 1 = 1;  d : 0 ≤ Bd f
  --> e : Rb f 0 ≤ Bd f ^ (2 * ex f 0)
  · have := (meH I c).2 _ (by omega) rfl; simp [Sn] at this
    --> this : (SF f).m (2 * ex f 0) ≤ Rb f 0
    exact mkC a fun i _ => by grw [← Sp.ab (by simp) (by omega) d (this.trans e) i]; unfold Sn; /-> i : (O (fh f 1) (fh f 2) (fh f 3)).ι;  x✝ : (O (fh f 1) (fh f 2) (fh f 3)).cl i = fh f 4  ⊢ (if fh f 5 = 0 then -1 else 1) * (O (fh f 1) (fh f 2) (fh f 3)).l i ≤ |(SF f).l i| -/ split <;> simp [neg_le_abs, le_abs_self]
  --> k : fh f 0 = 1;  a : fh f 4 < 3;  b : Numerics.lp f = 1
  --> c : pol f 0 (Sl f + Ll f (fh f 4) + 1e-9) (if fh f 5 = 0 then Rb f (2 * fh f 4) else -Bd f) (if fh f 5 = 0 then -Bd f else Hi f (fh f 4)) = 1
  · refine mkC a fun i e => not_lt.1 fun h => ?_
    --> i : (O (fh f 1) (fh f 2) (fh f 3)).ι;  e : (O (fh f 1) (fh f 2) (fh f 3)).cl i = fh f 4
    --> h : Bd f < Sn (fh f 5) * (O (fh f 1) (fh f 2) (fh f 3)).l i  ⊢ False
    obtain ⟨x, y, -, z⟩ := lpH I b (fun z => by have := (ext1 e (by omega) (SF f).t).1; simp at z; simp [Sn, z] at h this; linarith) i
    --> x : -(SF f).l i ≤ Rb f (2 * (SF f).cl i);  y : (SF f).l i ≤ Hi f ((SF f).cl i)
    --> z : Po f 0 ((SF f).l i) - Ll f ((SF f).cl i) ≤ Sl f + Yc f 0 * (SF f).m (ex f 0)
    simp [Yc, k, e] at x y z
    --> x : -(SF f).l i ≤ Rb f (2 * fh f 4);  y : (SF f).l i ≤ Hi f (fh f 4)
    --> z : Po f 0 ((SF f).l i) ≤ Sl f + Ll f (fh f 4)
    linarith [polH (x := (SF f).l i) c (by clear * - x h; unfold Sn at h; split_ifs at h ⊢ <;> linarith) (by clear * - y h; unfold Sn at h; /-> h : Bd f < (if fh f 5 = 0 then -1 else 1) * (O (fh f 1) (fh f 2) (fh f 3)).l i  ⊢ (SF f).l i ≤ if fh f 5 = 0 then -Bd f else Hi f (fh f 4) -/ split_ifs at h ⊢ <;> linarith)]
  --> k : fh f 0 = 2;  a : fh f 4 = 2 * ex f 0;  b : 2 < fh f 4;  c : Numerics.lp f = 1;  d : Sl f ≤ Bd f
  · obtain ⟨-, -, y, z⟩ := lpH I c (by omega) (SF f).t; simp [Yc, k] at y z; /-> y : Ll f 0 ≤ Po f 0 ((SF f).l (SF f).t);  z : Po f 0 ((SF f).l (SF f).t) - Ll f 0 + Sn (fh f 5) * (SF f).m (ex f 0) ≤ Sl f -/ exact mkM a b (by linarith)
  --> a : fh f 5 = fh f 4;  b : vc f 2 = 1;  c : Bd f ≤ 0;  d : Uv f 1 < Bd f * Uv f 0
  · obtain ⟨μ, u, x, y, -⟩ := vcH H I b (by simp); refine mkC ((un b).1.trans (by simp)) fun i e => ?_
    --> μ : ℕ → ℝ;  u : (SF f).V μ;  x : μ 0 ≤ Uv f 0;  y : Sn (fh f 4) * μ 1 ≤ Uv f 1
    --> i : (O (fh f 1) (fh f 2) (fh f 3)).ι;  e : (O (fh f 1) (fh f 2) (fh f 3)).cl i = fh f 4
    --> ⊢ Sn (fh f 5) * (O (fh f 1) (fh f 2) (fh f 3)).l i ≤ Bd f
    have := u.q (-(Sn (fh f 4) * (SF f).l i)) (Sn (fh f 4)) 0 fun j => by linarith [(ext1 e (un b).1 j).1]
    --> this : 0 ≤ -(Sn (fh f 4) * (SF f).l i) * μ 0 + Sn (fh f 4) * μ 1 + 0 * μ 2
    have := u.q 1 0 0 (by simp); rw [a]; by_contra! h; /-> this : 0 ≤ 1 * μ 0 + 0 * μ 1 + 0 * μ 2;  h : Bd f < Sn (fh f 4) * (O (fh f 1) (fh f 2) (fh f 3)).l i  ⊢ False -/ nlinarith
  --> a : fh f 5 = 1 - fh f 4;  b : vc f 3 = 1;  c : me f 3 2 (fh f 5) = 1
  --> d : me f 4 (fh f 5) (fh f 5) = 1;  e : Rb f 3 ≤ Ll f 0;  g : Rb f 4 ≤ Ll f 0;  h : 0 ≤ Ll f 0
  --> k : Ll f 0 ≤ Bd f;  m : Uv f 1 + Ll f 0 * Uv f 0 < 0
  --> n : Uv f 2 + Ll f 0 * Uv f 1 + Bd f * (Uv f 1 + Ll f 0 * Uv f 0) ≤ 0
  · obtain ⟨μ, u, x, y, z⟩ := vcH H I b (by simp); have r := (un b).1; refine mkC (by omega) fun i o => not_lt.1 fun w => ?_
    --> μ : ℕ → ℝ;  u : (SF f).V μ;  x : μ 0 ≤ Uv f 0;  y : Sn (fh f 4) * μ 1 ≤ Uv f 1
    --> z : 2 < 3 → μ 2 ≤ Uv f 2;  r : fh f 4 < 2;  i : (O (fh f 1) (fh f 2) (fh f 3)).ι
    --> o : (O (fh f 1) (fh f 2) (fh f 3)).cl i = fh f 4
    --> w : Bd f < Sn (fh f 5) * (O (fh f 1) (fh f 2) (fh f 3)).l i  ⊢ False
    have s : Sn (fh f 4) = -Sn (fh f 5) ∧ Sn (fh f 5) ^ 2 = 1 := by clear * - a r; grind [Sn]
    have := u.q (Ll f 0 * (Sn (fh f 5) * (SF f).l i)) ((Ll f 0 + Sn (fh f 5) * (SF f).l i) * Sn (fh f 4)) (Sn (fh f 5) ^ 2) fun j => by
      --> j : (SF f).ι
      --> ⊢ 0 ≤ Ll f 0 * (Sn (fh f 5) * (SF f).l i) + (Ll f 0 + Sn (fh f 5) * (SF f).l i) * Sn (fh f 4) * (SF f).l j + Sn (fh f 5) ^ 2 * (SF f).l j ^ 2
      obtain ⟨p, rfl | q⟩ := ext1 o r j <;> rw [s.1] at p ⊢; /-> o : (O (fh f 1) (fh f 2) (fh f 3)).cl j = fh f 4;  w : Bd f < Sn (fh f 5) * (O (fh f 1) (fh f 2) (fh f 3)).l j;  p : -Sn (fh f 5) * (O (fh f 1) (fh f 2) (fh f 3)).l j ≤ -Sn (fh f 5) * (O (fh f 1) (fh f 2) (fh f 3)).l j  ⊢ 0 ≤ Ll f 0 * (Sn (fh f 5) * (SF f).l j) + (Ll f 0 + Sn (fh f 5) * (SF f).l j) * -Sn (fh f 5) * (SF f).l j + Sn (fh f 5) ^ 2 * (SF f).l j ^ 2 -/ linarith
      --> p : -Sn (fh f 5) * (O (fh f 1) (fh f 2) (fh f 3)).l i ≤ -Sn (fh f 5) * (O (fh f 1) (fh f 2) (fh f 3)).l j
      --> q : (O (fh f 1) (fh f 2) (fh f 3)).cl j = 2 ∨ (O (fh f 1) (fh f 2) (fh f 3)).cl j = 1 - fh f 4
      --> ⊢ 0 ≤ Ll f 0 * (Sn (fh f 5) * (SF f).l i) + (Ll f 0 + Sn (fh f 5) * (SF f).l i) * -Sn (fh f 5) * (SF f).l j + Sn (fh f 5) ^ 2 * (SF f).l j ^ 2
      have := (a ▸ q).elim (fun q => ((meH I c).1 j q).trans e) fun q => ((meH I d).1 j q).trans g
      --> this : Sn (fh f 5) * (SF f).l j ≤ Ll f 0
      clear * - p this; nlinarith
    --> this : 0 ≤ Ll f 0 * (Sn (fh f 5) * (SF f).l i) * μ 0 + (Ll f 0 + Sn (fh f 5) * (SF f).l i) * Sn (fh f 4) * μ 1 + Sn (fh f 5) ^ 2 * μ 2
    have := h.trans (k.trans w.le); generalize Sn (fh f 5) * (SF f).l i = L at *
    --> L : ℝ;  w : Bd f < L
    --> this✝ : 0 ≤ Ll f 0 * L * μ 0 + (Ll f 0 + L) * Sn (fh f 4) * μ 1 + Sn (fh f 5) ^ 2 * μ 2;  this : 0 ≤ L
    rename_i t; grw [s.2, mul_assoc (_ + _), x, y, z (by simp)] at t; /-> t : 0 ≤ Ll f 0 * L * Uv f 0 + (Ll f 0 + L) * Uv f 1 + 1 * Uv f 2 -/ linarith [mul_lt_mul_of_neg_right w m]
  --> a : fh f 1 = 1;  b : fh f 3 = 2;  c : fh f 5 = 1;  d : fh f 2 < nL;  e : fh f 4 % 2 = 0
  --> g : 2 < fh f 4;  h : Numerics.box f 0 (gp (fh f 2)) (fh f 4) = 1
  --> k : ok f 6 1 (fh f 2) 0 (fh f 4) 1 = 1;  m : Ll f 0 ^ 2 * Rb f 6 ≤ Bd f
  · have r : fh f 4 = 2 * (fh f 4 / 2) := by omega
    obtain ⟨μ, u, w⟩ := (good H d).2.2 (fh f 4 / 2) (by omega); rw [← r] at u
    --> μ : ℕ → ℝ;  u : (ST (gp (fh f 2)) (fh f 4)).V μ;  w : ∀ j < 3, μ j = (O 1 (fh f 2) j).m (fh f 4 / 2)
    have x := u.le (boxH I h) .zero 2; have y := (hS (okH I k)).2 _ (by omega) r
    --> x : μ (0 + 2) ≤ Ll f 0 ^ 2 * μ 0;  y : Sn 1 * (O 1 (fh f 2) 0).m (fh f 4 / 2) ≤ Rb f 6
    refine mkM r g ?_; simp [a, b, c, Sn, w] at x y ⊢; /-> x : (O 1 (fh f 2) 2).m (fh f 4 / 2) ≤ Ll f 0 ^ 2 * (O 1 (fh f 2) 0).m (fh f 4 / 2);  y : (O 1 (fh f 2) 0).m (fh f 4 / 2) ≤ Rb f 6  ⊢ (O 1 (fh f 2) 2).m (fh f 4 / 2) ≤ Bd f -/ grw [x, y, m]
  --> a : fh f 1 = 0;  b : fh f 5 = 1;  c : fh f 2 % 4 = 3;  d : 3 < fh f 2;  e : 2 < fh f 4
  --> g : Numerics.box f 0 (fh f 3) (fh f 4) = 1;  h : ok f 6 0 (fh f 2 - 4) (fh f 3) (fh f 4) 1 = 1
  --> k : Ll f 0 ^ 2 * Rb f 6 ≤ Bd f
  · have := Zstrip (n := (fh f 2 - 7) / 2) (boxH I g) (Nat.even_iff.2 (by omega)) 2
    --> this : Z (2 * ((fh f 2 - 7) / 2 + 2) + 3) (fh f 3) (fh f 4) ≤ Ll f 0 ^ 2 * Z (2 * ((fh f 2 - 7) / 2) + 3) (fh f 3) (fh f 4)
    simp [Ho, a, b, e, Sn]; grw [← k, ← hZ (okH I h)]; /-> ⊢ Z (fh f 2) (fh f 3) (fh f 4) ≤ Ll f 0 ^ 2 * Z (fh f 2 - 4) (fh f 3) (fh f 4) -/ rwa [show 2 * ((fh f 2 - 7) / 2 + 2) + 3 = fh f 2 by omega, show 2 * ((fh f 2 - 7) / 2) + 3 = fh f 2 - 4 by omega] at this
  --> a : fh f 5 = 0;  b : fh f 4 = 2 * (2 * ex f 0);  c : 2 < fh f 4;  d : tb f = 1
  --> e : -Ll f 0 ^ (2 * ex f 0) - Ll f 1 ^ (2 * ex f 0) ≤ Bd f
  · refine mkM b c ?_; have v := even_two_mul (ex f 0); have := tbH I d _ v
    --> v : Even (2 * ex f 0)
    --> this : Ll f 0 ^ (2 * ex f 0) ≤ (SF f).l (SF f).t ^ (2 * ex f 0) ∧ Ll f 1 ^ (2 * ex f 0) ≤ (SF f).l (SF f).b ^ (2 * ex f 0)
    --> ⊢ Sn (fh f 5) * (O (fh f 1) (fh f 2) (fh f 3)).m (2 * ex f 0) ≤ Bd f
    simp [a, Sn, Sp.m]; /-> ⊢ -∑ i, (O (fh f 1) (fh f 2) (fh f 3)).l i ^ (2 * ex f 0) ≤ Bd f -/ linarith [add_le_sum (fun i _ => v.pow_nonneg ((SF f).l i)) (mem_univ _) (mem_univ _) (SF f).ne]
  --> a : fh f 1 = 0;  b : fh f 4 = 2 * (ex f 1 + ex f 2);  c : fh f 2 = gp (nL + ex f 0)
  --> d : fh f 3 = gq (nL + ex f 0);  e : nL + ex f 0 < nV;  g : max (ex f 1) (ex f 2) < cm (nL + ex f 0)
  --> h : ∀ j < 2, ex f (j + 1) = 1 ∨ ex f (j + 1) = 2 ∨ ex f (j + 1) = 3 ∨ ex f (j + 1) = 5
  --> k : Sn (fh f 5) * Tr (ex f 0) (ex f 1) (ex f 2) ≤ Bd f
  · have x := h 0 (by simp); /-> x : ex f (0 + 1) = 1 ∨ ex f (0 + 1) = 2 ∨ ex f (0 + 1) = 3 ∨ ex f (0 + 1) = 5 -/ rwa [Ho, if_pos (by have y := h 1 (by simp); simp at x y; omega), b, c, d, ← baseE H e g x (h 1 (by simp))]
  --> a : fh f 1 = 1;  b : fh f 3 = 0;  c : fh f 2 < nL;  d : tb f = 1
  --> e : fh f 4 = 2 ∨ fh f 4 = 1 ∧ Ll f 1 = 0;  g : 0 ≤ Bd f
  --> h : ∀ u < nG (fh f 2) * 2, (Ts (fh f 2) u < (Bd f ^ 4 + if u = 0 then Ll f 0 ^ 4 else 0) + if u = ex f 0 then Ll f 1 ^ 4 else 0) ∧ (u = 0 ∨ Ts (fh f 2) u < Ll f 0 ^ 4) ∧ (Ll f 1 = 0 ∨ u = ex f 0 ∨ Ts (fh f 2) u < Ll f 1 ^ 4 + if u = 0 then Ll f 0 ^ 4 else 0)
  · have := tbH I d; rw [SF] at this; rw [a, b] at this ⊢
    --> this : TB (O 1 (fh f 2) 0) (Ll f 0) (Ll f 1)  ⊢ Ho 1 (fh f 2) 0 (fh f 4) (fh f 5) (Bd f)
    exact mkC (by omega) fun i o => le_of_pow_le_pow_left₀ four_ne_zero g (le_trans (by unfold Sn; split <;> linarith) (secH (good H c).2.1 this h i (o ▸ e)))
  --> a : fh f 1 = 1;  b : fh f 3 = 0;  c : fh f 4 = 8;  d : fh f 5 = 1;  e : fh f 2 < nL
  --> g : ∑ u ∈ range (nG (fh f 2) * 2), Ts (fh f 2) u ≤ Bd f
  obtain ⟨w, x, y⟩ := (good H e).2.1; refine mkM (c := 4) c (by omega) ?_
  --> w : ℕ → (O 1 (fh f 2) 0).ι → ℝ
  --> x : ∀ (i : (O 1 (fh f 2) 0).ι), ∑ s ∈ range (nG (fh f 2) * 2), w s i = 1
  --> y : ∀ s < nG (fh f 2) * 2, ∑ i, w s i * (O 1 (fh f 2) 0).l i ^ 4 ≤ Ts (fh f 2) s ∧ ∀ (i : (O 1 (fh f 2) 0).ι), w s i ≠ 0 → ∀ (I : Finset (O 1 (fh f 2) 0).ι), i ∉ I → (∀ j ∈ I, w s j = 0 ∨ w s j = 1) → (O 1 (fh f 2) 0).l i ^ 4 + ∑ j ∈ I, w s j * (O 1 (fh f 2) 0).l j ^ 4 ≤ Ts (fh f 2) s
  --> ⊢ Sn (fh f 5) * (O (fh f 1) (fh f 2) (fh f 3)).m 4 ≤ Bd f
  grw [← g, ← sum_le_sum fun u l => (y u (mem_range.1 l)).1, sum_comm, a, b, d]; /-> ⊢ Sn 1 * (O 1 (fh f 2) 0).m 4 ≤ ∑ y, ∑ x ∈ range (nG (fh f 2) * 2), w x y * (O 1 (fh f 2) 0).l y ^ 4 -/ simp [Sn, ← sum_mul, x, Sp.m]
lemma evL (H : Facts) (l : j < nL) (e : gp j = p) (x : Numerics.box (nF - 1) 1 j 0 = 1) (y : ok (nF - 1) 6 1 j 1 0 0 = 1) (u : 0 < Ll (nF - 1) 0) (w : 0 < -Rb (nF - 1) 6) (h : a < Real.log (-Rb (nF - 1) 6) - Real.log (Ll (nF - 1) 0)) : ∀ᶠ M : ℕ in .atTop, Even M → M * M * a ≤ Real.log (Z p (2 * M) (2 * M)) := by
  replace x := boxH (allH H) x; replace y := (hS (okH (allH H) y)).1 _ clt; simp [Sn] at y; rw [neg_le] at y
  --> x : ∀ (i : (O 1 j 0).ι), |(O 1 j 0).l i| ≤ Ll (nF - 1) 0
  --> y : -Rb (nF - 1) 6 ≤ (O 1 j 1).l (O 1 j 1).t
  generalize Ll _ 0 = c, -Rb _ 6 = d at *; have : Nonempty _ := ⟨(O 1 j 0).t⟩
  --> c d : ℝ;  u : 0 < c;  w : 0 < d;  h : a < Real.log d - Real.log c
  --> x : ∀ (i : (O 1 j 0).ι), |(O 1 j 0).l i| ≤ c;  y : d ≤ (O 1 j 1).l (O 1 j 1).t
  --> this : Nonempty (O 1 j 0).ι
  filter_upwards [(tendsto_const_div_atTop_nhds_zero_nat (Real.log (Fintype.card (O 1 j 0).ι))).eventually_lt_const (sub_pos.2 h), Filter.eventually_gt_atTop 0] with n k m v
  --> n : ℕ;  k : Real.log ↑(Fintype.card (O 1 j 0).ι) / ↑n < Real.log d - Real.log c - a;  m : 0 < n
  --> v : Even n  ⊢ ↑n * ↑n * a ≤ Real.log (Z p (2 * n) (2 * n))
  obtain ⟨μ, s, t⟩ := (good H l).2.2 n m; subst e; by_contra! z
  --> μ : ℕ → ℝ;  s : (ST (gp j) (2 * n)).V μ;  t : ∀ j_1 < 3, μ j_1 = (O 1 j j_1).m n
  --> z : Real.log (Z (gp j) (2 * n) (2 * n)) < ↑n * ↑n * a  ⊢ False
  have s := s.le (Sp.ab v m (Real.exp_nonneg (n * a)) (by rw [STm m, ← Real.exp_nat_mul]; exact Real.le_exp_of_log_le (by linarith))) .zero 1
  --> s : μ (0 + 1) ≤ Real.exp (↑n * a) ^ 1 * μ 0
  simp [t] at s; grw [← Sp.le_m _ v (O 1 j 1).t, ← pow_le_pow_left₀ w.le y, Sp.m, sum_le_card_nsmul _ _ (c ^ n) fun i _ => by grw [← v.pow_abs, x]] at s
  --> s : d ^ n ≤ Real.exp (↑n * a) * #univ • c ^ n
  have s := Real.log_le_log (by positivity) s; simp [Real.log_mul, u.ne'] at s; rw [div_lt_iff₀ (by positivity)] at k; /-> k : Real.log ↑(Fintype.card (O 1 j 0).ι) < (Real.log d - Real.log c - a) * ↑n;  s : ↑n * Real.log d ≤ ↑n * a + (Real.log ↑(Fintype.card (O 1 j 0).ι) + ↑n * Real.log c) -/ linarith
end HC

end
end

section -- H.Main

open HC in
theorem main : Facts → Lower (0.3622619368) := fun H => by
  --> ⊢ Lower 0.3622619368
  have L := H.2.2.2.2.2.2.2.2.2.1
  --> L : 12 < Numerics.nL ∧ Numerics.gp 12 = 9 ∧ Numerics.box (Numerics.nF - 1) 1 12 0 = 1 ∧ Numerics.ok (Numerics.nF - 1) 6 1 12 1 0 0 = 1 ∧ Numerics.ok (Numerics.nF - 1) 7 0 7 64 96 1 = 1 ∧ 0 < Numerics.Ll (Numerics.nF - 1) 0 ∧ 0 < -Numerics.Rb (Numerics.nF - 1) 6 ∧ 0.3622619368 + 4 * Real.log (Numerics.Rb (Numerics.nF - 1) 7) / 6144 < Real.log (-Numerics.Rb (Numerics.nF - 1) 6) - Real.log (Numerics.Ll (Numerics.nF - 1) 0)
  obtain ⟨a, b, c, d, e, f, g, h⟩ := L
  --> a : 12 < Numerics.nL;  b : Numerics.gp 12 = 9;  c : Numerics.box (Numerics.nF - 1) 1 12 0 = 1
  --> d : Numerics.ok (Numerics.nF - 1) 6 1 12 1 0 0 = 1
  --> e : Numerics.ok (Numerics.nF - 1) 7 0 7 64 96 1 = 1;  f : 0 < Numerics.Ll (Numerics.nF - 1) 0
  --> g : 0 < -Numerics.Rb (Numerics.nF - 1) 6
  --> h : 0.3622619368 + 4 * Real.log (Numerics.Rb (Numerics.nF - 1) 7) / 6144 < Real.log (-Numerics.Rb (Numerics.nF - 1) 6) - Real.log (Numerics.Ll (Numerics.nF - 1) 0)
  refine le_trans ?_ (loB (n := 2) (q := 64) (r := 96) (by decide) (by simp [Ev]) (by simp [Ev]) (evL H a b c d f g h))
  --> ⊢ 0.3622619368 ≤ 0.3622619368 + 4 * Real.log (Numerics.Rb (Numerics.nF - 1) 7) / 6144 - 4 * Real.log (Z (2 * 2 + 3) 64 96) / (↑64 * ↑96)
  grw [← Real.log_le_log Zp (hZ (okH (allH H) e))]; /-> ⊢ 0.3622619368 ≤ 0.3622619368 + 4 * Real.log (Z 7 64 96) / 6144 - … -/ norm_num

end
```

## Numerical facts for the upper bound

These assertions were checked in ball arithmetic. The proof assumes them, as the proposition `Facts` about exact real numbers, with their definitions in the namespace `Numerics`. A body of `...` stands for an array in the certificate.

```python
# Left out here: 280 repetitive lines, which define par, gp, gq, nR, val, nG, nD, cm, um, rot, rw, chi and more.

assert ok(nF-1,0,0,32,32,400,1) == 1 and 8*log(Rb(nF-1,0))/409600 < 0.3632028372
```

The certificate's arrays, by value or by size: clv: 74; tv: 952; gp = [8, 8, 10, 10, 12, 12, 14, 14, 16, 16, 6, 8, 10, 12, 14, 16, 8, 8, 6, 6, 6, 4, 4, 4, 4, 4, 4, 7, 7]; gq = [3, 3, 3, 3, 3, 3, 3, 3, 3, 3, 3, 3, 3, 3, 3, 3, 8, 10, 8, 10, 6, 4, 6, 8, 10, 12, 14, 8, 10]; nR: 29; val: 29 × 3561; nG = [4, 4, 5, 5, 6, 6, 7, 7, 8, 8, 3, 4, 5, 6, 7, 8]; nD = [12, 16, 15, 25, 30, 42, 42, 70, 64, 112, 15, 28, 40, 72, 112, 184]; cm = [4, 4, 5, 5, 6, 6, 7, 7, 8, 8, 6, 4, 5, 6, 7, 8, 8, 5, 8, 8, 8, 8, 8, 8, 8, 8, 8, 8, 8]; um = [382, 372, 382, 393, 371, 372, 384, 378, 384, 376, 401, 380, 390, 386, 389, 385]; rot: 16 × 47; rw: 16 × 184; chi: 16 × 47; att: 16 × 47 × 64; slot: 16 × 184; cl: 16 × 47; base: 16 × 7; mul: 16 × 7; sg: 16 × 7 × 184; clr: 74; ml: 74; tk: 952; st: 953; par = [29, 16, 47, 184, 3561, 74, 952]; d0: 22821; d1: 22821; tc: 16 × 32 × 2; fh: 8985 × 6; rf: 8985 × 31; ex: 8985 × 31; nt: 8985; Bn: 8985; Yn: 8985 × 31; Lv: 8985 × 2; Sc: 16 × 3; fi = [8985, 31].

## Proof for the upper bound

What is the same as in the lower bound's proof, or nearly so, is left out.

```lean
-- Left out here: 218 repetitive declarations (Sp, cl, m, …, evL).
section

open HC in
theorem main : Facts → Upper (0.3632028372) := fun H => by
  --> ⊢ Upper 0.3632028372
  have L := H.2.2.2.2.2.2.2.2.2.1
  --> L : Numerics.ok (Numerics.nF - 1) 0 0 32 32 400 1 = 1 ∧ 8 * Real.log (Numerics.Rb (Numerics.nF - 1) 0) / 409600 < 0.3632028372
  refine upB (p := 32) (q := 32) (r := 400) ?_ ?_ ?_ (by grw [Real.log_le_log Zp (hZ (okH (allH H) L.1))]; linarith [L.2]) <;> simp [Ev]

end
```
